# Binding energy of an Anderson impurity at the end of a wire: bounds proved in Lean

## Problem

Fermions with spin s = ↑ or ↓ live on the sites 0, 1, …, L. Site 0 is the impurity, and the others are the wire. With n = c† c and hop(i) = Σ over s of [ c†(i,s) c(i+1,s) + c†(i+1,s) c(i,s) ], the Hamiltonian is

H(V) = 3 n(0,↑) n(0,↓) − n(0,↑) − n(0,↓) − V hop(0) − hop(1) − hop(2) − … − hop(L−1).

Let E(L, V) be its lowest energy over all particle numbers. The number is the limit of E(L, 3/5) − E(L, 0) as L goes to infinity.

## Result

The exact value is between -0.229220013748637698439946 and -0.229220013748637697643714. The gap is 3.5e-18 of its size. This result is probabilistic: some of the numerical facts use random numbers, and the proof shows that the chance of a false bound passing is at most 10⁻⁹.

## The claim in Lean 4

```lean
import Mathlib

namespace Problem

noncomputable section

/-- A site and a spin. -/
abbrev Mode := ℕ × Fin 2

/-- A state gives an amplitude to each set of occupied modes. The Hamiltonian is real, so real
amplitudes suffice. -/
abbrev State := Finset Mode → ℝ

def modes (L : ℕ) : Finset Mode := Finset.range (L + 1) ×ˢ Finset.univ

def dot (L : ℕ) (φ ψ : State) : ℝ := ∑ S ∈ (modes L).powerset, φ S * ψ S

/-- A numbering of the modes, which fixes the fermionic signs. -/
def rank (a : Mode) : ℕ := 2 * a.1 + a.2.val

/-- The annihilation operator of mode `a`. -/
def c (a : Mode) (ψ : State) : State := fun S =>
  if a ∈ S then 0 else (-1) ^ (S.filter fun b => rank b < rank a).card * ψ (insert a S)

def energy (L : ℕ) (V : ℝ) (ψ : State) : ℝ :=
  3 * dot L (c (0, 0) (c (0, 1) ψ)) (c (0, 0) (c (0, 1) ψ))
    - (∑ s : Fin 2, dot L (c (0, s) ψ) (c (0, s) ψ))
    - ∑ i ∈ Finset.range L, ∑ s : Fin 2,
      (if i = 0 then V else 1) * (2 * dot L (c (i, s) ψ) (c (i + 1, s) ψ))

def groundEnergy (L : ℕ) (V : ℝ) : ℝ := sInf (energy L V '' {ψ | dot L ψ ψ = 1})

end

end Problem

noncomputable def value : ℝ :=
  Filter.limsup (fun L : ℕ => Problem.groundEnergy L (3 / 5) - Problem.groundEnergy L 0)
    Filter.atTop

def Lower (b : ℝ) : Prop := b ≤ value

def Upper (b : ℝ) : Prop := value ≤ b
```

## Numerical facts for the lower bound

The proof assumes some finite numerical facts, as the proposition `Facts`, with their definitions in the namespace `Numerics`. They were checked in ball arithmetic by a generated program, which isn't shown.

Some assertions are random. `Passes d` says that those hold for a draw `d` of independent uniform numbers, whose law is `Chance.law`. Of them, `Facts` says only that they hold with probability above 10⁻⁹.

## Proof for the lower bound

Comments that start with `-->` or `/->` are Lean's own output: what is new in the first goal and its hypotheses before the next tactic, apart from very long entries. In them, … is a subterm that hasn't changed since that goal or hypothesis was last shown.

```lean
section -- AIM.Defs


/-! Shared definitions: a finite impurity model with `n` orbitals per spin.
Orbital 0 is the impurity. A configuration of one spin species is a bitmask `a < 2 ^ n`.
A state is `Ψ a b`, with `a` the up-spin mask and `b` the down-spin mask. -/

namespace AIM

noncomputable section

/-- The same body as `Numerics.psd`. It does not include symmetry. -/
def PSD … (left out)

def IsSym (n : ℕ) (m : ℕ → ℕ → ℝ) : Prop := ∀ i, i < n → ∀ j, j < n → m i j = m j i

/-- The Jordan-Wigner sign: the parity of the bits of `a` below `i`. -/
def jw (i a : ℕ) : ℝ := ∏ k ∈ Finset.range i, if a.testBit k then -1 else 1

def ann (i : ℕ) (f : ℕ → ℝ) : ℕ → ℝ := fun a =>
  if a.testBit i then 0 else jw i a * f (a ^^^ 2 ^ i)

def cre (i : ℕ) (f : ℕ → ℝ) : ℕ → ℝ := fun a =>
  if a.testBit i then jw i a * f (a ^^^ 2 ^ i) else 0

/-- The second quantisation of the one-particle matrix `h`, for one spin species. -/
def dG (n : ℕ) (h : ℕ → ℕ → ℝ) (f : ℕ → ℝ) : ℕ → ℝ := fun a =>
  ∑ i ∈ Finset.range n, ∑ j ∈ Finset.range n, h i j * cre i (ann j f) a

def ip1 (n : ℕ) (f g : ℕ → ℝ) : ℝ := ∑ a ∈ Finset.range (2 ^ n), f a * g a

def Ham (n : ℕ) (h : ℕ → ℕ → ℝ) (Ψ : ℕ → ℕ → ℝ) : ℕ → ℕ → ℝ := fun a b =>
  dG n h (fun a' => Ψ a' b) a + dG n h (Ψ a) b
    + (if a % 2 = 1 ∧ b % 2 = 1 then 3 else 0) * Ψ a b

def ip (n : ℕ) (Φ Ψ : ℕ → ℕ → ℝ) : ℝ :=
  ∑ a ∈ Finset.range (2 ^ n), ∑ b ∈ Finset.range (2 ^ n), Φ a b * Ψ a b

/-- The ground energy, over all particle numbers. -/
def E0 (n : ℕ) (h : ℕ → ℕ → ℝ) : ℝ :=
  sInf ((fun Ψ => ip n Ψ (Ham n h Ψ)) '' {Ψ | ip n Ψ Ψ = 1})

/-- The second eigenvalue, over all particle numbers, is at least `β`. -/
def Gap (n : ℕ) (h : ℕ → ℕ → ℝ) (β : ℝ) : Prop :=
  ∃ Φ : ℕ → ℕ → ℝ, ∀ Ψ : ℕ → ℕ → ℝ, ip n Φ Ψ = 0 → β * ip n Ψ Ψ ≤ ip n Ψ (Ham n h Ψ)

/-- A chain with on-site energies `e i` and matrix element `t i` between `i` and `i + 1`. -/
def chain (e t : ℕ → ℝ) (i j : ℕ) : ℝ :=
  if i = j then e i else if i + 1 = j then t i else if j + 1 = i then t j else 0

/-- The one-particle matrix of the problem. -/
def wire (V : ℝ) : ℕ → ℕ → ℝ :=
  chain (fun i => if i = 0 then -1 else 0) (fun i => if i = 0 then -V else -1)

/-- `g` on the first `m` orbitals, and decoupled orbitals of energy `ε i` for `m ≤ i`. -/
def pad (m : ℕ) (g : ℕ → ℕ → ℝ) (ε : ℕ → ℝ) (i j : ℕ) : ℝ :=
  if i < m ∧ j < m then g i j else if i = j then ε i else 0

/-- `J g Jᵀ`, where `g` is `m` by `m`. -/
def sandwich (m : ℕ) (J g : ℕ → ℕ → ℝ) (i j : ℕ) : ℝ :=
  ∑ k ∈ Finset.range m, J i k * ∑ l ∈ Finset.range m, g k l * J j l

end

end AIM

end

section -- AIM.Fock.CAR


/-! The canonical anticommutation relations on the bitmask Fock space `ℕ → ℝ` of one species.
They hold on all of `ℕ → ℝ`. Only adjointness depends on the number of orbitals. -/

namespace AIM.Fock

open Finset

noncomputable section

/-! ### Bits and signs -/

theorem testBit_flip (a i j : ℕ) :
    (a ^^^ 2 ^ j).testBit i = if j = i then !a.testBit i else a.testBit i := by
  rw [Nat.testBit_xor, Nat.testBit_two_pow]
  --> ⊢ (a.testBit i ^^ decide (j = i)) = if j = i then !a.testBit i else a.testBit i
  split_ifs with h <;> simp [h]

theorem testBit_flip_self (a i : ℕ) : (a ^^^ 2 ^ i).testBit i = !a.testBit i := by
  rw [testBit_flip, if_pos rfl]

theorem testBit_flip_ne {i j : ℕ} (h : j ≠ i) (a : ℕ) : (a ^^^ 2 ^ j).testBit i = a.testBit i := by
  rw [testBit_flip, if_neg h]

theorem xor_xor_self (a b : ℕ) : a ^^^ b ^^^ b = a := by
  rw [Nat.xor_assoc, Nat.xor_self, Nat.xor_zero]

theorem xor_xor_comm (a b c : ℕ) : a ^^^ b ^^^ c = a ^^^ c ^^^ b := by
  rw [Nat.xor_assoc, Nat.xor_comm b, Nat.xor_assoc]

theorem flip_lt {a i n : ℕ} (hi : i < n) (ha : a < 2 ^ n) : a ^^^ 2 ^ i < 2 ^ n :=
  Nat.xor_lt_two_pow ha (Nat.pow_lt_pow_right (by norm_num) hi)

theorem sum_flip_bit {i n : ℕ} (hi : i < n) (F : ℕ → ℝ) :
    ∑ a ∈ range (2 ^ n), F (a ^^^ 2 ^ i) = ∑ a ∈ range (2 ^ n), F a :=
  sum_nbij' (· ^^^ 2 ^ i) (· ^^^ 2 ^ i)
    (fun _ h => mem_range.2 (flip_lt hi (mem_range.1 h)))
    (fun _ h => mem_range.2 (flip_lt hi (mem_range.1 h)))
    (fun _ _ => xor_xor_self _ _) (fun _ _ => xor_xor_self _ _) fun _ _ => rfl

theorem jw_zero (a : ℕ) : jw 0 a = 1 := prod_range_zero _

theorem jw_succ (i a : ℕ) : jw (i + 1) a = jw i a * if a.testBit i then -1 else 1 :=
  prod_range_succ _ _

theorem jw_mul_self (i a : ℕ) : jw i a * jw i a = 1 := by
  rw [jw, ← prod_mul_distrib]
  --> ⊢ (∏ x ∈ range i, (if a.testBit x = true then -1 else 1) * if a.testBit x = true then -1 else 1) = 1
  exact prod_eq_one fun k _ => by split_ifs <;> norm_num

theorem jw_flip_of_le {i j : ℕ} (h : i ≤ j) (a : ℕ) : jw i (a ^^^ 2 ^ j) = jw i a :=
  prod_congr rfl fun k hk => by rw [testBit_flip_ne (by have := mem_range.1 hk; /-> this : k < i  ⊢ j ≠ k -/ omega)]

theorem jw_flip_of_lt {i j : ℕ} (h : j < i) (a : ℕ) : jw i (a ^^^ 2 ^ j) = -jw i a := by
  induction i, h using Nat.le_induction with
  | base =>
    --> ⊢ jw j.succ (a ^^^ 2 ^ j) = -jw j.succ a
    rw [jw_succ, jw_succ, jw_flip_of_le le_rfl, testBit_flip_self]
    --> ⊢ (jw j a * if (!a.testBit j) = true then -1 else 1) = -(jw j a * if a.testBit j = true then -1 else 1)
    cases a.testBit j <;> simp
  --> hi : j.succ ≤ i;  ih : jw i (a ^^^ 2 ^ j) = -jw i a  ⊢ jw (i + 1) (a ^^^ 2 ^ j) = -jw (i + 1) a
  | succ i hi ih => rw [jw_succ, jw_succ, ih, testBit_flip_ne (by omega), neg_mul]

/-! ### The relations, pointwise -/

theorem cre_ann_self (i : ℕ) (f : ℕ → ℝ) (a : ℕ) :
    cre i (ann i f) a = if a.testBit i then f a else 0 := by
  simp only [cre, ann, testBit_flip_self, xor_xor_self, jw_flip_of_le le_rfl]
  --> ⊢ (if a.testBit i = true then jw i a * if (!a.testBit i) = true then 0 else jw i a * f a else 0) = …
  cases a.testBit i <;> simp [← mul_assoc, jw_mul_self]

theorem ann_cre_self (i : ℕ) (f : ℕ → ℝ) (a : ℕ) :
    ann i (cre i f) a = if a.testBit i then 0 else f a := by
  simp only [cre, ann, testBit_flip_self, xor_xor_self, jw_flip_of_le le_rfl]
  --> ⊢ (if a.testBit i = true then 0 else jw i a * if (!a.testBit i) = true then jw i a * f a else 0) = …
  cases a.testBit i <;> simp [← mul_assoc, jw_mul_self]

theorem jw_anti {i j : ℕ} (h : i ≠ j) (a : ℕ) :
    jw i a * jw j (a ^^^ 2 ^ i) = -(jw j a * jw i (a ^^^ 2 ^ j)) := by
  rcases lt_or_gt_of_ne h with h | h <;> rw [jw_flip_of_lt h, jw_flip_of_le h.le] <;> ring

theorem ann_cre (i j : ℕ) (f : ℕ → ℝ) (a : ℕ) :
    ann i (cre j f) a = (if i = j then f a else 0) - cre j (ann i f) a := by
  split_ifs with h
  --> h : i = j  ⊢ ann i (cre j f) a = f a - cre j (ann i f) a
  · rw [h, cre_ann_self, ann_cre_self]
    --> ⊢ (if a.testBit j = true then 0 else f a) = f a - if a.testBit j = true then f a else 0
    split_ifs <;> simp
  --> h : ¬i = j  ⊢ ann i (cre j f) a = 0 - cre j (ann i f) a
  · simp only [cre, ann, testBit_flip_ne h, testBit_flip_ne (Ne.symm h), xor_xor_comm a (2 ^ j) (2 ^ i)]
    --> ⊢ (if a.testBit i = true then 0 else jw i a * if a.testBit j = true then jw j (a ^^^ 2 ^ i) * f (a ^^^ 2 ^ i ^^^ 2 ^ j) else 0) = 0 - if a.testBit j = true then jw j a * if a.testBit i = true then 0 else jw i (a ^^^ 2 ^ j) * f (a ^^^ 2 ^ i ^^^ 2 ^ j) else 0
    cases a.testBit i <;> cases a.testBit j <;> simp [← mul_assoc, jw_anti h]

theorem ann_ann (i j : ℕ) (f : ℕ → ℝ) (a : ℕ) : ann i (ann j f) a = -ann j (ann i f) a := by
  by_cases h : i = j
  --> h : i = j
  · simp only [h, ann, testBit_flip_self]
    --> ⊢ (if a.testBit j = true then 0 else jw j a * if (!a.testBit j) = true then 0 else jw j (a ^^^ 2 ^ j) * f (a ^^^ 2 ^ j ^^^ 2 ^ j)) = -if a.testBit j = true then 0 else jw j a * if (!a.testBit j) = true then 0 else jw j (a ^^^ 2 ^ j) * f (a ^^^ 2 ^ j ^^^ 2 ^ j)
    cases a.testBit j <;> simp
  --> h : ¬i = j
  · simp only [ann, testBit_flip_ne h, testBit_flip_ne (Ne.symm h), xor_xor_comm a (2 ^ j) (2 ^ i)]
    --> ⊢ (if a.testBit i = true then 0 else jw i a * if a.testBit j = true then 0 else jw j (a ^^^ 2 ^ i) * f (a ^^^ 2 ^ i ^^^ 2 ^ j)) = -if a.testBit j = true then 0 else jw j a * if a.testBit i = true then 0 else jw i (a ^^^ 2 ^ j) * f (a ^^^ 2 ^ i ^^^ 2 ^ j)
    cases a.testBit i <;> cases a.testBit j <;> simp [← mul_assoc, jw_anti h]

theorem cre_cre (i j : ℕ) (f : ℕ → ℝ) (a : ℕ) : cre i (cre j f) a = -cre j (cre i f) a := by
  by_cases h : i = j
  --> h : i = j
  · simp only [h, cre, testBit_flip_self]
    --> ⊢ (if a.testBit j = true then jw j a * if (!a.testBit j) = true then jw j (a ^^^ 2 ^ j) * f (a ^^^ 2 ^ j ^^^ 2 ^ j) else 0 else 0) = -if a.testBit j = true then jw j a * if (!a.testBit j) = true then jw j (a ^^^ 2 ^ j) * f (a ^^^ 2 ^ j ^^^ 2 ^ j) else 0 else 0
    cases a.testBit j <;> simp
  --> h : ¬i = j
  · simp only [cre, testBit_flip_ne h, testBit_flip_ne (Ne.symm h), xor_xor_comm a (2 ^ j) (2 ^ i)]
    --> ⊢ (if a.testBit i = true then jw i a * if a.testBit j = true then jw j (a ^^^ 2 ^ i) * f (a ^^^ 2 ^ i ^^^ 2 ^ j) else 0 else 0) = -if a.testBit j = true then jw j a * if a.testBit i = true then jw i (a ^^^ 2 ^ j) * f (a ^^^ 2 ^ i ^^^ 2 ^ j) else 0 else 0
    cases a.testBit i <;> cases a.testBit j <;> simp [← mul_assoc, jw_anti h]

/-! ### Only the amplitudes below `2 ^ n` matter -/

theorem ann_congr {n i a : ℕ} {f g : ℕ → ℝ} (H : ∀ a, a < 2 ^ n → f a = g a) (hi : i < n)
    (ha : a < 2 ^ n) : ann i f a = ann i g a := by
  simp only [ann, H _ (flip_lt hi ha)]

theorem cre_congr {n i a : ℕ} {f g : ℕ → ℝ} (H : ∀ a, a < 2 ^ n → f a = g a) (hi : i < n)
    (ha : a < 2 ^ n) : cre i f a = cre i g a := by
  simp only [cre, H _ (flip_lt hi ha)]

theorem dG_congr {n a : ℕ} {f g : ℕ → ℝ} (h : ℕ → ℕ → ℝ) (H : ∀ a, a < 2 ^ n → f a = g a)
    (ha : a < 2 ^ n) : dG n h f a = dG n h g a :=
  sum_congr rfl fun i hi => sum_congr rfl fun j hj => by
    --> ⊢ h i j * cre i (ann j f) a = h i j * cre i (ann j g) a
    rw [cre_congr (fun _ hb => ann_congr H (mem_range.1 hj) hb) (mem_range.1 hi) ha]

theorem dG_congr_mat {n : ℕ} {h g : ℕ → ℕ → ℝ} (H : ∀ i, i < n → ∀ j, j < n → h i j = g i j) :
    dG n h = dG n g := by
  funext f a
  --> f : ℕ → ℝ;  a : ℕ  ⊢ dG n h f a = dG n g f a
  exact sum_congr rfl fun i hi => sum_congr rfl fun j hj => by
    --> i : ℕ;  hi : i ∈ range n;  j : ℕ;  hj : j ∈ range n
    --> ⊢ h i j * cre i (ann j f) a = g i j * cre i (ann j f) a
    rw [H i (mem_range.1 hi) j (mem_range.1 hj)]

theorem dG_add_mat (n : ℕ) (h g : ℕ → ℕ → ℝ) (f : ℕ → ℝ) :
    dG n (fun i j => h i j + g i j) f = dG n h f + dG n g f := by
  funext a
  --> a : ℕ  ⊢ dG n (fun i j => h i j + g i j) f a = (dG n h f + dG n g f) a
  simp only [dG, add_mul, sum_add_distrib, Pi.add_apply]

theorem dG_sub_mat (n : ℕ) (h g : ℕ → ℕ → ℝ) (f : ℕ → ℝ) :
    dG n (fun i j => h i j - g i j) f = dG n h f - dG n g f := by
  funext a
  --> a : ℕ  ⊢ dG n (fun i j => h i j - g i j) f a = (dG n h f - dG n g f) a
  simp only [dG, sub_mul, sum_sub_distrib, Pi.sub_apply]

/-! ### The inner product -/

theorem ip1_comm (n : ℕ) (f g : ℕ → ℝ) : ip1 n f g = ip1 n g f :=
  sum_congr rfl fun _ _ => mul_comm _ _

theorem ip1_self_nonneg (n : ℕ) (f : ℕ → ℝ) : 0 ≤ ip1 n f f :=
  sum_nonneg fun _ _ => mul_self_nonneg _

theorem ip1_zero_right (n : ℕ) (f : ℕ → ℝ) : ip1 n f 0 = 0 := by simp [ip1]

theorem ip1_zero_left (n : ℕ) (f : ℕ → ℝ) : ip1 n 0 f = 0 := by simp [ip1]

theorem ip1_add_right (n : ℕ) (f g g' : ℕ → ℝ) : ip1 n f (g + g') = ip1 n f g + ip1 n f g' := by
  simp only [ip1, Pi.add_apply, mul_add, sum_add_distrib]

theorem ip1_add_left (n : ℕ) (f f' g : ℕ → ℝ) : ip1 n (f + f') g = ip1 n f g + ip1 n f' g := by
  simp only [ip1, Pi.add_apply, add_mul, sum_add_distrib]

theorem ip1_sub_right (n : ℕ) (f g g' : ℕ → ℝ) : ip1 n f (g - g') = ip1 n f g - ip1 n f g' := by
  simp only [ip1, Pi.sub_apply, mul_sub, sum_sub_distrib]

theorem ip1_sub_left (n : ℕ) (f f' g : ℕ → ℝ) : ip1 n (f - f') g = ip1 n f g - ip1 n f' g := by
  simp only [ip1, Pi.sub_apply, sub_mul, sum_sub_distrib]

theorem ip1_smul_right (n : ℕ) (c : ℝ) (f g : ℕ → ℝ) : ip1 n f (c • g) = c * ip1 n f g := by
  simp only [ip1, Pi.smul_apply, smul_eq_mul, mul_sum, mul_left_comm]

theorem ip1_smul_left (n : ℕ) (c : ℝ) (f g : ℕ → ℝ) : ip1 n (c • f) g = c * ip1 n f g := by
  simp only [ip1, Pi.smul_apply, smul_eq_mul, mul_sum, mul_assoc]

theorem ip1_sum_right {ι : Type*} (n : ℕ) (s : Finset ι) (f : ℕ → ℝ) (g : ι → ℕ → ℝ) :
    ip1 n f (∑ i ∈ s, g i) = ∑ i ∈ s, ip1 n f (g i) := by
  simp only [ip1, Finset.sum_apply, mul_sum]
  --> ⊢ ∑ x ∈ range (2 ^ n), ∑ i ∈ s, f x * g i x = ∑ i ∈ s, ∑ a ∈ range (2 ^ n), f a * g i a
  exact sum_comm

theorem ip1_sum_left {ι : Type*} (n : ℕ) (s : Finset ι) (f : ι → ℕ → ℝ) (g : ℕ → ℝ) :
    ip1 n (∑ i ∈ s, f i) g = ∑ i ∈ s, ip1 n (f i) g := by
  simp only [ip1, Finset.sum_apply, sum_mul]
  --> ⊢ ∑ x ∈ range (2 ^ n), ∑ i ∈ s, f i x * g x = ∑ i ∈ s, ∑ a ∈ range (2 ^ n), f i a * g a
  exact sum_comm

theorem ip1_ann {n i : ℕ} (hi : i < n) (f g : ℕ → ℝ) : ip1 n (ann i f) g = ip1 n f (cre i g) := by
  rw [ip1, ← sum_flip_bit hi]
  --> ⊢ ∑ a ∈ range (2 ^ n), ann i f (a ^^^ 2 ^ i) * g (a ^^^ 2 ^ i) = ip1 n f (cre i g)
  refine sum_congr rfl fun a _ => ?_
  --> a : ℕ;  x✝ : a ∈ range (2 ^ n)  ⊢ ann i f (a ^^^ 2 ^ i) * g (a ^^^ 2 ^ i) = f a * cre i g a
  simp only [cre, ann, testBit_flip_self, xor_xor_self, jw_flip_of_le le_rfl]
  --> ⊢ (if (!a.testBit i) = true then 0 else jw i a * f a) * g (a ^^^ 2 ^ i) = f a * if a.testBit i = true then jw i a * g (a ^^^ 2 ^ i) else 0
  cases a.testBit i <;> simp [mul_assoc, mul_left_comm]

theorem ip1_cre {n i : ℕ} (hi : i < n) (f g : ℕ → ℝ) : ip1 n (cre i f) g = ip1 n f (ann i g) := by
  rw [ip1_comm, ← ip1_ann hi, ip1_comm]

/-! ### The operator algebra -/

abbrev Op := Module.End ℝ (ℕ → ℝ)

def annL (i : ℕ) : Op where
  toFun := ann i
  map_add' f g := by funext a; simp only [ann, Pi.add_apply]; /-> a : ℕ  ⊢ (if a.testBit i = true then 0 else jw i a * (f (a ^^^ 2 ^ i) + g (a ^^^ 2 ^ i))) = (if a.testBit i = true then 0 else jw i a * f (a ^^^ 2 ^ i)) + if a.testBit i = true then 0 else jw i a * g (a ^^^ 2 ^ i) -/ split_ifs <;> ring
  map_smul' c f := by
    --> ⊢ ann i (c • f) = (RingHom.id ℝ) c • ann i f
    funext a; simp only [ann, Pi.smul_apply, smul_eq_mul, RingHom.id_apply]; /-> a : ℕ  ⊢ (if a.testBit i = true then 0 else jw i a * (c * f (a ^^^ 2 ^ i))) = c * if a.testBit i = true then 0 else jw i a * f (a ^^^ 2 ^ i) -/ split_ifs <;> ring

def creL (i : ℕ) : Op where
  toFun := cre i
  map_add' f g := by funext a; simp only [cre, Pi.add_apply]; /-> a : ℕ  ⊢ (if a.testBit i = true then jw i a * (f (a ^^^ 2 ^ i) + g (a ^^^ 2 ^ i)) else 0) = (if a.testBit i = true then jw i a * f (a ^^^ 2 ^ i) else 0) + if a.testBit i = true then jw i a * g (a ^^^ 2 ^ i) else 0 -/ split_ifs <;> ring
  map_smul' c f := by
    --> ⊢ cre i (c • f) = (RingHom.id ℝ) c • cre i f
    funext a; simp only [cre, Pi.smul_apply, smul_eq_mul, RingHom.id_apply]; /-> a : ℕ  ⊢ (if a.testBit i = true then jw i a * (c * f (a ^^^ 2 ^ i)) else 0) = c * if a.testBit i = true then jw i a * f (a ^^^ 2 ^ i) else 0 -/ split_ifs <;> ring

theorem annL_apply (i : ℕ) (f : ℕ → ℝ) : annL i f = ann i f := rfl

theorem creL_apply (i : ℕ) (f : ℕ → ℝ) : creL i f = cre i f := rfl

theorem annL_creL (i j : ℕ) : annL i * creL j = (if i = j then 1 else 0) - creL j * annL i := by
  refine LinearMap.ext fun f => funext fun a => (ann_cre i j f a).trans ?_
  --> f : ℕ → ℝ;  a : ℕ
  --> ⊢ (if i = j then f a else 0) - cre j (ann i f) a = ((if i = j then 1 else 0) - creL j * annL i) f a
  split_ifs <;> rfl

theorem annL_annL (i j : ℕ) : annL i * annL j = -(annL j * annL i) :=
  LinearMap.ext fun f => funext (ann_ann i j f)

theorem creL_creL (i j : ℕ) : creL i * creL j = -(creL j * creL i) :=
  LinearMap.ext fun f => funext (cre_cre i j f)

/-- The inner product of two orbitals. -/
def dotV (n : ℕ) (u v : ℕ → ℝ) : ℝ := ∑ i ∈ range n, u i * v i

def annV (n : ℕ) (v : ℕ → ℝ) : Op := ∑ i ∈ range n, v i • annL i

def creV (n : ℕ) (v : ℕ → ℝ) : Op := ∑ i ∈ range n, v i • creL i

def dGL (n : ℕ) (h : ℕ → ℕ → ℝ) : Op := ∑ i ∈ range n, ∑ j ∈ range n, h i j • (creL i * annL j)

theorem dGL_apply (n : ℕ) (h : ℕ → ℕ → ℝ) (f : ℕ → ℝ) : dGL n h f = dG n h f := by
  funext a
  --> a : ℕ  ⊢ (dGL n h) f a = dG n h f a
  simp only [dGL, dG, LinearMap.sum_apply, Finset.sum_apply]
  --> ⊢ ∑ x ∈ range n, ∑ c ∈ range n, (h x c • (creL x * annL c)) f a = ∑ i ∈ range n, ∑ j ∈ range n, h i j * cre i (ann j f) a
  rfl

theorem annV_apply (n : ℕ) (v f : ℕ → ℝ) (a : ℕ) :
    annV n v f a = ∑ i ∈ range n, v i * ann i f a := by
  simp only [annV, LinearMap.sum_apply, Finset.sum_apply]
  --> ⊢ ∑ c ∈ range n, (v c • annL c) f a = ∑ i ∈ range n, v i * ann i f a
  rfl

theorem creV_apply (n : ℕ) (v f : ℕ → ℝ) (a : ℕ) :
    creV n v f a = ∑ i ∈ range n, v i * cre i f a := by
  simp only [creV, LinearMap.sum_apply, Finset.sum_apply]
  --> ⊢ ∑ c ∈ range n, (v c • creL c) f a = ∑ i ∈ range n, v i * cre i f a
  rfl

theorem comb_mul_comb (n : ℕ) (u v : ℕ → ℝ) (X Y : ℕ → Op) :
    (∑ i ∈ range n, u i • X i) * (∑ j ∈ range n, v j • Y j)
      = ∑ i ∈ range n, ∑ j ∈ range n, (u i * v j) • (X i * Y j) := by
  simp only [sum_mul_sum, smul_mul_smul_comm]

theorem comb_anti (n : ℕ) (u v : ℕ → ℝ) (X Y : ℕ → Op) :
    (∑ i ∈ range n, u i • X i) * (∑ j ∈ range n, v j • Y j)
      + (∑ j ∈ range n, v j • Y j) * (∑ i ∈ range n, u i • X i)
      = ∑ i ∈ range n, ∑ j ∈ range n, (u i * v j) • (X i * Y j + Y j * X i) := by
  rw [comb_mul_comb, comb_mul_comb, sum_comm (f := fun j i => (v j * u i) • (Y j * X i))]
  --> ⊢ ∑ i ∈ range n, ∑ j ∈ range n, (u i * v j) • (X i * Y j) + ∑ y ∈ range n, ∑ x ∈ range n, (v x * u y) • (Y x * X y) = …
  simp only [smul_add, sum_add_distrib, mul_comm (v _)]

theorem annV_creV (n : ℕ) (u v : ℕ → ℝ) :
    annV n u * creV n v = dotV n u v • 1 - creV n v * annV n u := by
  rw [eq_sub_iff_add_eq, annV, creV, comb_anti, dotV, sum_smul]
  --> ⊢ ∑ i ∈ range n, ∑ j ∈ range n, (u i * v j) • (annL i * creL j + creL j * annL i) = ∑ i ∈ range n, (u i * v i) • 1
  refine sum_congr rfl fun i hi => ?_
  --> i : ℕ;  hi : i ∈ range n
  --> ⊢ ∑ j ∈ range n, (u i * v j) • (annL i * creL j + creL j * annL i) = (u i * v i) • 1
  simp only [annL_creL, sub_add_cancel, smul_ite, smul_zero, sum_ite_eq, if_pos hi]

theorem annV_annV (n : ℕ) (u v : ℕ → ℝ) : annV n u * annV n v = -(annV n v * annV n u) := by
  rw [eq_neg_iff_add_eq_zero, annV, annV, comb_anti]
  --> ⊢ ∑ i ∈ range n, ∑ j ∈ range n, (u i * v j) • (annL i * annL j + annL j * annL i) = 0
  exact sum_eq_zero fun i _ => sum_eq_zero fun j _ => by rw [annL_annL, neg_add_cancel, smul_zero]

theorem creV_creV (n : ℕ) (u v : ℕ → ℝ) : creV n u * creV n v = -(creV n v * creV n u) := by
  rw [eq_neg_iff_add_eq_zero, creV, creV, comb_anti]
  --> ⊢ ∑ i ∈ range n, ∑ j ∈ range n, (u i * v j) • (creL i * creL j + creL j * creL i) = 0
  exact sum_eq_zero fun i _ => sum_eq_zero fun j _ => by rw [creL_creL, neg_add_cancel, smul_zero]

theorem op_eq_zero {X : Op} (h : X = -X) : X = 0 := by
  linear_combination (norm := module) (1 / 2 : ℝ) • h

theorem annV_sq (n : ℕ) (u : ℕ → ℝ) : annV n u * annV n u = 0 := op_eq_zero (annV_annV n u u)

theorem creV_sq (n : ℕ) (u : ℕ → ℝ) : creV n u * creV n u = 0 := op_eq_zero (creV_creV n u u)

theorem dGL_sandwich (n m : ℕ) (J g : ℕ → ℕ → ℝ) :
    dGL n (sandwich m J g)
      = ∑ k ∈ range m, ∑ l ∈ range m, g k l • (creV n (J · k) * annV n (J · l)) := by
  simp only [creV, annV, comb_mul_comb]
  --> ⊢ dGL n (sandwich m J g) = ∑ x ∈ range m, ∑ x_1 ∈ range m, g x x_1 • ∑ i ∈ range n, ∑ j ∈ range n, (J i x * J j x_1) • (creL i * annL j)
  simp only [dGL, sandwich, mul_sum, sum_smul, smul_sum, smul_smul]
  --> ⊢ ∑ x ∈ range n, ∑ x_1 ∈ range n, ∑ x_2 ∈ range m, ∑ i ∈ range m, (J x x_2 * (g x_2 i * J x_1 i)) • (creL x * annL x_1) = ∑ x ∈ range m, ∑ x_1 ∈ range m, ∑ x_2 ∈ range n, ∑ x_3 ∈ range n, (g x x_1 * (J x_2 x * J x_3 x_1)) • (creL x_2 * annL x_3)
  rw [← sum_product', sum_comm]
  --> ⊢ ∑ y ∈ range m, ∑ x ∈ range n ×ˢ range n, ∑ i ∈ range m, (J x.1 y * (g y i * J x.2 i)) • (creL x.1 * annL x.2) = …
  refine sum_congr rfl fun k _ => ?_
  --> k : ℕ;  x✝ : k ∈ range m
  --> ⊢ ∑ x ∈ range n ×ˢ range n, ∑ i ∈ range m, (J x.1 k * (g k i * J x.2 i)) • (creL x.1 * annL x.2) = ∑ x ∈ range m, ∑ x_1 ∈ range n, ∑ x_2 ∈ range n, (g k x * (J x_1 k * J x_2 x)) • (creL x_1 * annL x_2)
  rw [sum_comm]
  --> ⊢ ∑ y ∈ range m, ∑ x ∈ range n ×ˢ range n, (J x.1 k * (g k y * J x.2 y)) • (creL x.1 * annL x.2) = …
  refine sum_congr rfl fun l _ => ?_
  --> l : ℕ;  x✝ : l ∈ range m
  --> ⊢ ∑ x ∈ range n ×ˢ range n, (J x.1 k * (g k l * J x.2 l)) • (creL x.1 * annL x.2) = ∑ x ∈ range n, ∑ x_1 ∈ range n, (g k l * (J x k * J x_1 l)) • (creL x * annL x_1)
  simp only [sum_product, mul_left_comm]

/-! ### Adjoints -/

/-- `X` and `Y` are adjoint on the Fock space of `n` or more orbitals. -/
def Adj (n : ℕ) (X Y : Op) : Prop := ∀ N, n ≤ N → ∀ f g, ip1 N (X f) g = ip1 N f (Y g)

variable {n : ℕ} {X X' Y Y' : Op}

theorem Adj.symm (H : Adj n X Y) : Adj n Y X := fun N hN f g => by
  --> ⊢ ip1 N (Y f) g = ip1 N f (X g)
  rw [ip1_comm, ← H N hN, ip1_comm]

theorem Adj.mono {m : ℕ} (H : Adj m X Y) (h : m ≤ n) : Adj n X Y := fun N hN => H N (h.trans hN)

theorem adj_one (n : ℕ) : Adj n 1 1 := fun _ _ _ _ => rfl

theorem Adj.mul (H : Adj n X X') (K : Adj n Y Y') : Adj n (X * Y) (Y' * X') := fun N hN f g =>
  (H N hN (Y f) g).trans (K N hN f (X' g))

theorem Adj.add (H : Adj n X X') (K : Adj n Y Y') : Adj n (X + Y) (X' + Y') := fun N hN f g => by
  --> ⊢ ip1 N ((X + Y) f) g = ip1 N f ((X' + Y') g)
  simp only [LinearMap.add_apply, ip1_add_left, ip1_add_right, H N hN, K N hN]

theorem Adj.sub (H : Adj n X X') (K : Adj n Y Y') : Adj n (X - Y) (X' - Y') := fun N hN f g => by
  --> ⊢ ip1 N ((X - Y) f) g = ip1 N f ((X' - Y') g)
  simp only [LinearMap.sub_apply, ip1_sub_left, ip1_sub_right, H N hN, K N hN]

theorem Adj.smul (H : Adj n X X') (c : ℝ) : Adj n (c • X) (c • X') := fun N hN f g => by
  --> ⊢ ip1 N ((c • X) f) g = ip1 N f ((c • X') g)
  simp only [LinearMap.smul_apply, ip1_smul_left, ip1_smul_right, H N hN]

theorem adj_sum {ι : Type*} {s : Finset ι} {X Y : ι → Op} (H : ∀ i ∈ s, Adj n (X i) (Y i)) :
    Adj n (∑ i ∈ s, X i) (∑ i ∈ s, Y i) := fun N hN f g => by
  --> ⊢ ip1 N ((∑ i ∈ s, X i) f) g = ip1 N f ((∑ i ∈ s, Y i) g)
  simp only [LinearMap.sum_apply, ip1_sum_left, ip1_sum_right]
  --> ⊢ ∑ i ∈ s, ip1 N ((X i) f) g = ∑ i ∈ s, ip1 N f ((Y i) g)
  exact sum_congr rfl fun i hi => H i hi N hN f g

theorem adj_annL {i : ℕ} (hi : i < n) : Adj n (annL i) (creL i) := fun _ hN =>
  ip1_ann (hi.trans_le hN)

theorem adj_annV (n : ℕ) (v : ℕ → ℝ) : Adj n (annV n v) (creV n v) :=
  adj_sum fun _ hi => (adj_annL (mem_range.1 hi)).smul _

theorem adj_dGL (n : ℕ) (h : ℕ → ℕ → ℝ) : Adj n (dGL n h) (dGL n fun i j => h j i) := by
  rw [dGL, sum_comm]
  --> ⊢ Adj n (∑ y ∈ range n, ∑ x ∈ range n, h x y • (creL x * annL y)) (dGL n fun i j => h j i)
  exact adj_sum fun j hj => adj_sum fun i hi =>
    ((adj_annL (mem_range.1 hi)).symm.mul (adj_annL (mem_range.1 hj))).smul _

theorem dGL_congr {h g : ℕ → ℕ → ℝ} (H : ∀ i, i < n → ∀ j, j < n → h i j = g i j) :
    dGL n h = dGL n g :=
  LinearMap.ext fun f => by rw [dGL_apply, dGL_apply, dG_congr_mat H]

theorem adj_dGL_self {h : ℕ → ℕ → ℝ} (hh : IsSym n h) : Adj n (dGL n h) (dGL n h) := by
  have := adj_dGL n h
  --> this : Adj n (dGL n h) (dGL n fun i j => h j i)
  rwa [← dGL_congr hh] at this

theorem ip1_dG {N : ℕ} (hN : n ≤ N) (h : ℕ → ℕ → ℝ) (f g : ℕ → ℝ) :
    ip1 N f (dG n h g) = ∑ i ∈ range n, ∑ j ∈ range n, h i j * ip1 N (ann i f) (ann j g) := by
  simp only [← dGL_apply, dGL, LinearMap.sum_apply, ip1_sum_right, LinearMap.smul_apply,
    ip1_smul_right]
  --> ⊢ ∑ x ∈ range n, ∑ x_1 ∈ range n, h x x_1 * ip1 N f ((creL x * annL x_1) g) = …
  exact sum_congr rfl fun i hi => sum_congr rfl fun j _ => by
    --> i : ℕ;  hi : i ∈ range n;  j : ℕ;  x✝ : j ∈ range n
    --> ⊢ h i j * ip1 N f ((creL i * annL j) g) = h i j * ip1 N (ann i f) (ann j g)
    rw [ip1_ann ((mem_range.1 hi).trans_le hN)]; /-> ⊢ h i j * ip1 N f ((creL i * annL j) g) = h i j * ip1 N f (cre i (ann j g)) -/ rfl

/-- An operator with an adjoint is given by a matrix. -/
theorem Adj.apply_eq (H : Adj n X Y) {N a : ℕ} (hN : n ≤ N) (ha : a < 2 ^ N) (f : ℕ → ℝ) :
    X f a = ∑ b ∈ range (2 ^ N), Y (Pi.single a 1) b * f b := by
  rw [← ip1, H.symm N hN]
  --> ⊢ X f a = ip1 N (Pi.single a 1) (X f)
  simp [ip1, Pi.single_apply, ha]

end

end AIM.Fock

end

section -- AIM.Fock.Gamma


/-! Every isometry of orbitals is implemented by an orthogonal operator on Fock space:
a product of the reflections `1 - 2 c†(w) c(w) / |w|²`. -/

namespace AIM.Fock

open Finset

set_option maxSynthPendingDepth 3

noncomputable section

variable {n m : ℕ} {Γ Γ' Δ Δ' : Op}

/-- The `k`-th basis orbital. -/
def unitV (k i : ℕ) : ℝ := if i = k then 1 else 0

theorem dotV_comm (n : ℕ) (u v : ℕ → ℝ) : dotV n u v = dotV n v u :=
  sum_congr rfl fun _ _ => mul_comm _ _

theorem dotV_sub_left (n : ℕ) (u u' v : ℕ → ℝ) : dotV n (u - u') v = dotV n u v - dotV n u' v := by
  simp only [dotV, Pi.sub_apply, sub_mul, sum_sub_distrib]

theorem dotV_sub_right (n : ℕ) (u v v' : ℕ → ℝ) : dotV n u (v - v') = dotV n u v - dotV n u v' := by
  simp only [dotV, Pi.sub_apply, mul_sub, sum_sub_distrib]

theorem dotV_smul_left (n : ℕ) (c : ℝ) (u v : ℕ → ℝ) : dotV n (c • u) v = c * dotV n u v := by
  simp only [dotV, Pi.smul_apply, smul_eq_mul, mul_sum, mul_assoc]

theorem dotV_smul_right (n : ℕ) (c : ℝ) (u v : ℕ → ℝ) : dotV n u (c • v) = c * dotV n u v := by
  rw [dotV_comm, dotV_smul_left, dotV_comm]

theorem dotV_unitV {k : ℕ} (hk : k < n) (u : ℕ → ℝ) : dotV n u (unitV k) = u k := by
  simp [dotV, unitV, hk]

theorem annV_congr {u v : ℕ → ℝ} (H : ∀ i, i < n → u i = v i) : annV n u = annV n v :=
  sum_congr rfl fun i hi => by rw [H i (mem_range.1 hi)]

theorem creV_congr {u v : ℕ → ℝ} (H : ∀ i, i < n → u i = v i) : creV n u = creV n v :=
  sum_congr rfl fun i hi => by rw [H i (mem_range.1 hi)]

theorem annV_unitV {k : ℕ} (hk : k < n) : annV n (unitV k) = annL k := by simp [annV, unitV, hk]

theorem creV_unitV {k : ℕ} (hk : k < n) : creV n (unitV k) = creL k := by simp [creV, unitV, hk]

theorem annV_sub_smul (n : ℕ) (u w : ℕ → ℝ) (c : ℝ) :
    annV n (u - c • w) = annV n u - c • annV n w := by
  simp only [annV, Pi.sub_apply, Pi.smul_apply, sub_smul, sum_sub_distrib, smul_sum, smul_assoc]

theorem creV_sub_smul (n : ℕ) (u w : ℕ → ℝ) (c : ℝ) :
    creV n (u - c • w) = creV n u - c • creV n w := by
  simp only [creV, Pi.sub_apply, Pi.smul_apply, sub_smul, sum_sub_distrib, smul_sum, smul_assoc]

/-- `Γ` is orthogonal with inverse `Γ'`, conserves the particle number, and acts only on the first
`n` orbitals. -/
structure Orth (n : ℕ) (Γ Γ' : Op) : Prop where
  mul_inv : Γ * Γ' = 1
  inv_mul : Γ' * Γ = 1
  adj : Adj n Γ Γ'
  comm : ∀ X : Op, (∀ i, i < n → ∀ j, j < n → Commute X (creL i * annL j)) → Commute X Γ

theorem orth_one (n : ℕ) : Orth n 1 1 := ⟨mul_one _, mul_one _, adj_one n, fun X _ => .one_right X⟩

theorem Orth.mul (H : Orth n Γ Γ') (K : Orth n Δ Δ') : Orth n (Γ * Δ) (Δ' * Γ') where
  mul_inv := by rw [mul_assoc, ← mul_assoc Δ, K.mul_inv, one_mul, H.mul_inv]
  inv_mul := by rw [mul_assoc, ← mul_assoc Γ', H.inv_mul, one_mul, K.inv_mul]
  adj := H.adj.mul K.adj
  comm X hX := (H.comm X hX).mul_right (K.comm X hX)

theorem Orth.conj_inv (H : Orth n Γ Γ') {X Y : Op} (h : Γ * X = Y * Γ) : Γ' * Y = X * Γ' := calc
  Γ' * Y = Γ' * (Y * Γ) * Γ' := by rw [mul_assoc, mul_assoc, H.mul_inv, mul_one]
  _ = X * Γ' := by rw [← h, ← mul_assoc, H.inv_mul, one_mul]

theorem Orth.symm (H : Orth n Γ Γ') : Orth n Γ' Γ :=
  ⟨H.inv_mul, H.mul_inv, H.adj.symm, fun X hX => (H.conj_inv (H.comm X hX).symm).symm⟩

theorem Orth.mono (H : Orth m Γ Γ') (h : m ≤ n) : Orth n Γ Γ' :=
  ⟨H.mul_inv, H.inv_mul, H.adj.mono h,
    fun X hX => H.comm X fun i hi j hj => hX i (by omega) j (by omega)⟩

theorem Orth.ip1_eq (H : Orth n Γ Γ') (f g : ℕ → ℝ) : ip1 n (Γ f) (Γ g) = ip1 n f g := by
  rw [H.adj n le_rfl, ← Module.End.mul_apply, H.inv_mul, Module.End.one_apply]

theorem Orth.comm_annL (H : Orth n Γ Γ') {k : ℕ} (hk : n ≤ k) : Commute (annL k) Γ :=
  H.comm _ fun i hi j hj => by
    --> ⊢ Commute (annL k) (creL i * annL j)
    rw [commute_iff_eq, ← mul_assoc, annL_creL, if_neg (by omega), mul_assoc, annL_annL j k]
    --> ⊢ (0 - creL i * annL k) * annL j = creL i * -(annL k * annL j)
    noncomm_ring

theorem Orth.comm_creL (H : Orth n Γ Γ') {k : ℕ} (hk : n ≤ k) : Commute (creL k) Γ :=
  H.comm _ fun i hi j hj => by
    --> ⊢ Commute (creL k) (creL i * annL j)
    rw [commute_iff_eq, ← mul_assoc, creL_creL, mul_assoc, annL_creL, if_neg (by omega)]
    --> ⊢ -(creL i * creL k) * annL j = creL i * (0 - creL k * annL j)
    noncomm_ring

/-- `Γ` is the second quantisation of the orthogonal map `R`. -/
structure Implements (n : ℕ) (R : (ℕ → ℝ) → ℕ → ℝ) (Γ Γ' : Op) : Prop where
  orth : Orth n Γ Γ'
  dot_eq : ∀ u v, dotV n (R u) (R v) = dotV n u v
  cre_eq : ∀ u, SemiconjBy Γ (creV n u) (creV n (R u))
  ann_eq : ∀ u, SemiconjBy Γ (annV n u) (annV n (R u))

theorem Implements.mul {R S : (ℕ → ℝ) → ℕ → ℝ} (H : Implements n R Γ Γ') (K : Implements n S Δ Δ') :
    Implements n (R ∘ S) (Γ * Δ) (Δ' * Γ') :=
  ⟨H.orth.mul K.orth, fun _ _ => (H.dot_eq _ _).trans (K.dot_eq _ _),
    fun _ => (H.cre_eq _).mul_left (K.cre_eq _), fun _ => (H.ann_eq _).mul_left (K.ann_eq _)⟩

/-- The reflection in `w`, or the identity if `w` is zero. -/
def reflV (n : ℕ) (w u : ℕ → ℝ) : ℕ → ℝ := u - (2 / dotV n w w * dotV n w u) • w

def reflL (n : ℕ) (w : ℕ → ℝ) : Op := 1 - (2 / dotV n w w) • (creV n w * annV n w)

theorem implements_refl (n : ℕ) (w : ℕ → ℝ) : Implements n (reflV n w) (reflL n w) (reflL n w) := by
  have hc : 2 / dotV n w w * (2 / dotV n w w) * dotV n w w = 2 * (2 / dotV n w w) := by
    by_cases h : dotV n w w = 0
    --> h : dotV n w w = 0
    · simp [h]
    --> h : ¬dotV n w w = 0
    · field_simp
  unfold reflV reflL
  --> ⊢ Implements n (fun u => u - (2 / dotV n w w * dotV n w u) • w) (1 - (2 / dotV n w w) • (creV n w * annV n w)) (1 - (2 / dotV n w w) • (creV n w * annV n w))
  generalize 2 / dotV n w w = c at hc ⊢
  --> c : ℝ;  hc : c * c * dotV n w w = 2 * c
  --> ⊢ Implements n (fun u => u - (c * dotV n w u) • w) (1 - c • (creV n w * annV n w)) (1 - c • (creV n w * annV n w))
  have hN : creV n w * annV n w * (creV n w * annV n w) = dotV n w w • (creV n w * annV n w) := by
    rw [mul_assoc, ← mul_assoc (annV n w), annV_creV, sub_mul, mul_assoc, annV_sq]
    --> ⊢ creV n w * (dotV n w w • 1 * annV n w - creV n w * 0) = dotV n w w • (creV n w * annV n w)
    simp
  have hsq : (1 - c • (creV n w * annV n w)) * (1 - c • (creV n w * annV n w)) = 1 := by
    simp only [sub_mul, mul_sub, one_mul, mul_one, smul_mul_smul_comm, hN, smul_smul, hc]
    --> ⊢ 1 - c • (creV n w * annV n w) - (c • (creV n w * annV n w) - (2 * c) • (creV n w * annV n w)) = 1
    module
  have ho : Orth n (1 - c • (creV n w * annV n w)) (1 - c • (creV n w * annV n w)) := by
    refine ⟨hsq, hsq, (adj_one n).sub (((adj_annV n w).symm.mul (adj_annV n w)).smul c), fun X hX => ?_⟩
    --> X : Op;  hX : ∀ i < n, ∀ j < n, Commute X (creL i * annL j)
    --> ⊢ Commute X (1 - c • (creV n w * annV n w))
    refine (Commute.one_right X).sub_right (Commute.smul_right ?_ c)
    --> ⊢ Commute X (creV n w * annV n w)
    rw [creV, annV, comb_mul_comb]
    --> ⊢ Commute X (∑ i ∈ range n, ∑ j ∈ range n, (w i * w j) • (creL i * annL j))
    exact Commute.sum_right _ _ _ fun i hi => Commute.sum_right _ _ _ fun j hj =>
      (hX i (mem_range.1 hi) j (mem_range.1 hj)).smul_right _
  refine ⟨ho, fun u v => ?_, fun u => ?_, fun u => ho.conj_inv ?_⟩
  --> u v : ℕ → ℝ  ⊢ dotV n (u - (c * dotV n w u) • w) (v - (c * dotV n w v) • w) = dotV n u v
  · simp only [dotV_sub_left, dotV_sub_right, dotV_smul_left, dotV_smul_right, dotV_comm n u w]
    --> ⊢ dotV n u v - c * dotV n w u * dotV n w v - c * dotV n w v * (dotV n w u - c * dotV n w u * dotV n w w) = dotV n u v
    linear_combination dotV n w u * dotV n w v * hc
  --> u : ℕ → ℝ
  --> ⊢ SemiconjBy (1 - c • (creV n w * annV n w)) (creV n u) (creV n (u - (c * dotV n w u) • w))
  · have h1 : creV n w * annV n w * creV n u
        = dotV n w u • creV n w + creV n u * (creV n w * annV n w) := by
      rw [mul_assoc, annV_creV, mul_sub, ← mul_assoc, creV_creV]
      --> ⊢ creV n w * dotV n w u • 1 - -(creV n u * creV n w) * annV n w = …
      simp [mul_assoc]
    have h2 : creV n w * (creV n w * annV n w) = 0 := by rw [← mul_assoc, creV_sq, zero_mul]
    simp only [SemiconjBy, creV_sub_smul, sub_mul, mul_sub, one_mul, mul_one, smul_mul_assoc,
      mul_smul_comm, h1, h2]
    --> ⊢ creV n u - c • (dotV n w u • creV n w + creV n u * (creV n w * annV n w)) = creV n u - (c * dotV n w u) • creV n w - c • (creV n u * (creV n w * annV n w) - (c * dotV n w u) • 0)
    module
  --> u : ℕ → ℝ
  --> ⊢ (1 - c • (creV n w * annV n w)) * annV n (u - (c * dotV n w u) • w) = annV n u * (1 - c • (creV n w * annV n w))
  · have h1 : annV n u * (creV n w * annV n w)
        = dotV n w u • annV n w + creV n w * annV n w * annV n u := by
      rw [← mul_assoc, annV_creV, sub_mul, mul_assoc, annV_annV, dotV_comm]
      --> ⊢ dotV n w u • 1 * annV n w - creV n w * -(annV n w * annV n u) = …
      simp [mul_assoc]
    have h2 : creV n w * annV n w * annV n w = 0 := by rw [mul_assoc, annV_sq, mul_zero]
    simp only [annV_sub_smul, sub_mul, mul_sub, one_mul, mul_one, smul_mul_assoc,
      mul_smul_comm, h1, h2]
    --> ⊢ annV n u - c • (creV n w * annV n w * annV n u) - (c * dotV n w u) • (annV n w - c • 0) = annV n u - c • (dotV n w u • annV n w + creV n w * annV n w * annV n u)
    module

theorem reflV_sub {x y : ℕ → ℝ} (h : dotV n x x = dotV n y y) {i : ℕ} (hi : i < n) :
    reflV n (x - y) x i = y i := by
  have e : dotV n (x - y) x = dotV n (x - y) (x - y) / 2 := by
    simp only [dotV_sub_left, dotV_sub_right, h, dotV_comm n y x]
    --> ⊢ dotV n y y - dotV n x y = (dotV n y y - dotV n x y - (dotV n x y - dotV n y y)) / 2
    ring
  simp only [reflV, e, Pi.sub_apply, Pi.smul_apply, smul_eq_mul]
  --> ⊢ x i - 2 / dotV n (x - y) (x - y) * (dotV n (x - y) (x - y) / 2) * (x i - y i) = y i
  by_cases h0 : dotV n (x - y) (x - y) = 0
  --> h0 : dotV n (x - y) (x - y) = 0
  · have : x i - y i = 0 := (sum_mul_self_eq_zero_iff _ _).1 h0 i (mem_range.2 hi)
    rw [this]
    --> ⊢ x i - 2 / dotV n (x - y) (x - y) * (dotV n (x - y) (x - y) / 2) * 0 = y i
    linarith
  --> h0 : ¬dotV n (x - y) (x - y) = 0
  · field_simp
    --> ⊢ x i - (x i - y i) = y i
    ring

theorem exists_implements {J : ℕ → ℕ → ℝ} (hmn : m ≤ n)
    (hJ : ∀ k, k < m → ∀ l, l < m → dotV n (J · k) (J · l) = if k = l then 1 else 0) :
    ∃ R Γ Γ', Implements n R Γ Γ' ∧ ∀ k, k < m → ∀ i, i < n → R (unitV k) i = J i k := by
  induction m with
  | zero =>
    --> hmn : 0 ≤ n;  hJ : ∀ k < 0, ∀ l < 0, (dotV n (fun x => J x k) fun x => J x l) = if k = l then 1 else 0
    --> ⊢ ∃ R Γ Γ', Implements n R Γ Γ' ∧ ∀ k < 0, ∀ i < n, R (unitV k) i = J i k
    exact ⟨id, 1, 1, ⟨orth_one n, fun _ _ => rfl, fun _ => .one_left _, fun _ => .one_left _⟩,
      fun k hk => absurd hk k.not_lt_zero⟩
  | succ m ih =>
    --> ih : m ≤ n → (∀ k < m, ∀ l < m, (dotV n (fun x => J x k) fun x => J x l) = if k = l then 1 else 0) → ∃ R Γ Γ', Implements n R Γ Γ' ∧ ∀ k < m, ∀ i < n, R (unitV k) i = J i k
    --> hmn : m + 1 ≤ n
    --> hJ : ∀ k < m + 1, ∀ l < m + 1, (dotV n (fun x => J x k) fun x => J x l) = if k = l then 1 else 0
    --> ⊢ ∃ R Γ Γ', Implements n R Γ Γ' ∧ ∀ k < m + 1, ∀ i < n, R (unitV k) i = J i k
    obtain ⟨R, Γ, Γ', H, hR⟩ := ih (by omega) fun k hk l hl => hJ k (by omega) l (by omega)
    --> R : (ℕ → ℝ) → ℕ → ℝ;  Γ Γ' : Op;  H : Implements n R Γ Γ'
    --> hR : ∀ k < m, ∀ i < n, R (unitV k) i = J i k
    refine ⟨_, _, _, (implements_refl n (R (unitV m) - (J · m))).mul H, fun k hk i hi => ?_⟩
    --> k : ℕ;  hk : k < m + 1;  i : ℕ;  hi : i < n
    --> ⊢ (reflV n (R (unitV m) - fun x => J x m) ∘ R) (unitV k) i = J i k
    rcases Nat.lt_succ_iff_lt_or_eq.1 hk with hk' | rfl
    --> hk' : k < m
    · have e : dotV n (J · m) (R (unitV k)) = dotV n (J · m) (J · k) :=
        sum_congr rfl fun i hi => by rw [hR k hk' i (mem_range.1 hi)]
      rw [Function.comp_apply, reflV, dotV_sub_left _ _ _ (R (unitV k)), H.dot_eq, e,
        hJ m (by omega) k hk, dotV_unitV (by omega)]
      --> ⊢ (R (unitV k) - (2 / dotV n (R (unitV m) - fun x => J x m) (R (unitV m) - fun x => J x m) * (unitV m k - if m = k then 1 else 0)) • (R (unitV m) - fun x => J x m)) i = J i k
      simp [unitV, hk'.ne, hk'.ne', hR k hk' i hi]
    --> ih : k ≤ n → (∀ k_1 < k, ∀ l < k, (dotV n (fun x => J x k_1) fun x => J x l) = if k_1 = l then 1 else 0) → ∃ R Γ Γ', Implements n R Γ Γ' ∧ ∀ k_1 < k, ∀ i < n, R (unitV k_1) i = J i k_1
    --> hmn : k + 1 ≤ n
    --> hJ : ∀ k_1 < k + 1, ∀ l < k + 1, (dotV n (fun x => J x k_1) fun x => J x l) = if k_1 = l then 1 else 0
    --> hR : ∀ k_1 < k, ∀ i < n, R (unitV k_1) i = J i k_1;  hk : k < k + 1
    --> ⊢ (reflV n (R (unitV k) - fun x => J x k) ∘ R) (unitV k) i = J i k
    · refine reflV_sub ?_ hi
      --> ⊢ dotV n (R (unitV k)) (R (unitV k)) = dotV n (fun x => J x k) fun x => J x k
      rw [H.dot_eq, hJ k hk k hk, dotV_unitV (by omega), unitV]

/-- `Γ` is orthogonal, and takes the orbital `k < m` to the `k`-th column of `J`. -/
structure IsGamma (n m : ℕ) (J : ℕ → ℕ → ℝ) (Γ Γ' : Op) : Prop where
  orth : Orth n Γ Γ'
  cre_eq : ∀ k, k < m → Γ * creL k = creV n (J · k) * Γ
  ann_eq : ∀ k, k < m → Γ * annL k = annV n (J · k) * Γ

/-- The second quantisation of (an orthogonal completion of) an `n` by `m` isometry. -/
theorem exists_gamma {J : ℕ → ℕ → ℝ} (hmn : m ≤ n)
    (hJ : ∀ k, k < m → ∀ l, l < m → ∑ i ∈ range n, J i k * J i l = if k = l then 1 else 0) :
    ∃ Γ Γ', IsGamma n m J Γ Γ' := by
  obtain ⟨R, Γ, Γ', H, hR⟩ := exists_implements (J := J) hmn hJ
  --> R : (ℕ → ℝ) → ℕ → ℝ;  Γ Γ' : Op;  H : Implements n R Γ Γ'
  --> hR : ∀ k < m, ∀ i < n, R (unitV k) i = J i k
  refine ⟨Γ, Γ', H.orth, fun k hk => ?_, fun k hk => ?_⟩
  --> k : ℕ;  hk : k < m  ⊢ Γ * creL k = (creV n fun x => J x k) * Γ
  · rw [← creV_unitV (hk.trans_le hmn), H.cre_eq, creV_congr (hR k hk)]
  --> k : ℕ;  hk : k < m  ⊢ Γ * annL k = (annV n fun x => J x k) * Γ
  · rw [← annV_unitV (hk.trans_le hmn), H.ann_eq, annV_congr (hR k hk)]

variable {J : ℕ → ℕ → ℝ}

theorem IsGamma.hop_eq (H : IsGamma n m J Γ Γ') {k l : ℕ} (hk : k < m) (hl : l < m) :
    Γ * (creL k * annL l) = creV n (J · k) * annV n (J · l) * Γ :=
  SemiconjBy.mul_right (H.cre_eq k hk) (H.ann_eq l hl)

theorem IsGamma.dGL_eq (H : IsGamma n m J Γ Γ') (g : ℕ → ℕ → ℝ) :
    Γ * dGL m g = dGL n (sandwich m J g) * Γ := by
  rw [dGL_sandwich]
  --> ⊢ Γ * dGL m g = (∑ k ∈ range m, ∑ l ∈ range m, g k l • ((creV n fun x => J x k) * annV n fun x => J x l)) * Γ
  simp only [dGL, mul_sum, sum_mul, mul_smul_comm, smul_mul_assoc]
  --> ⊢ ∑ x ∈ range m, ∑ x_1 ∈ range m, g x x_1 • (Γ * (creL x * annL x_1)) = ∑ x ∈ range m, ∑ x_1 ∈ range m, g x x_1 • (((creV n fun x_2 => J x_2 x) * annV n fun x => J x x_1) * Γ)
  exact sum_congr rfl fun k hk => sum_congr rfl fun l hl => by
    --> k : ℕ;  hk : k ∈ range m;  l : ℕ;  hl : l ∈ range m
    --> ⊢ g k l • (Γ * (creL k * annL l)) = g k l • (((creV n fun x => J x k) * annV n fun x => J x l) * Γ)
    rw [H.hop_eq (mem_range.1 hk) (mem_range.1 hl)]

theorem IsGamma.dG_apply (H : IsGamma n m J Γ Γ') (g : ℕ → ℕ → ℝ) (f : ℕ → ℝ) :
    Γ (dG m g f) = dG n (sandwich m J g) (Γ f) := by
  simpa only [Module.End.mul_apply, dGL_apply] using LinearMap.congr_fun (H.dGL_eq g) f

theorem IsGamma.ann_apply (H : IsGamma n m J Γ Γ') {k : ℕ} (hk : k < m) (f : ℕ → ℝ) (a : ℕ) :
    Γ (ann k f) a = ∑ i ∈ range n, J i k * ann i (Γ f) a :=
  (congr_fun (LinearMap.congr_fun (H.ann_eq k hk) f) a).trans (annV_apply _ _ _ _)

theorem IsGamma.cre_apply (H : IsGamma n m J Γ Γ') {k : ℕ} (hk : k < m) (f : ℕ → ℝ) (a : ℕ) :
    Γ (cre k f) a = ∑ i ∈ range n, J i k * cre i (Γ f) a :=
  (congr_fun (LinearMap.congr_fun (H.cre_eq k hk) f) a).trans (creV_apply _ _ _ _)

end

end AIM.Fock

end

section -- AIM.Fock.Basic


/-! Two spin species: the inner product, the Hamiltonian as an operator, the ground energy,
and Temple's inequality. -/

namespace AIM.Fock

open Finset

set_option maxSynthPendingDepth 3

noncomputable section

variable {n m : ℕ} {h g : ℕ → ℕ → ℝ}

/-! ### The inner product -/

theorem ip_eq_sum_dn (n : ℕ) (Φ Ψ : ℕ → ℕ → ℝ) :
    ip n Φ Ψ = ∑ a ∈ range (2 ^ n), ip1 n (Φ a) (Ψ a) := rfl

theorem ip_eq_sum_up (n : ℕ) (Φ Ψ : ℕ → ℕ → ℝ) :
    ip n Φ Ψ = ∑ b ∈ range (2 ^ n), ip1 n (Φ · b) (Ψ · b) := sum_comm

theorem ip_comm (n : ℕ) (Φ Ψ : ℕ → ℕ → ℝ) : ip n Φ Ψ = ip n Ψ Φ :=
  sum_congr rfl fun _ _ => ip1_comm _ _ _

theorem ip_self_nonneg (n : ℕ) (Ψ : ℕ → ℕ → ℝ) : 0 ≤ ip n Ψ Ψ :=
  sum_nonneg fun _ _ => ip1_self_nonneg _ _

theorem ip_congr {Φ Φ' Ψ Ψ' : ℕ → ℕ → ℝ} (H : ∀ a, a < 2 ^ n → ∀ b, b < 2 ^ n → Φ a b = Φ' a b)
    (K : ∀ a, a < 2 ^ n → ∀ b, b < 2 ^ n → Ψ a b = Ψ' a b) : ip n Φ Ψ = ip n Φ' Ψ' :=
  sum_congr rfl fun a ha => sum_congr rfl fun b hb => by
    --> ⊢ Φ a b * Ψ a b = Φ' a b * Ψ' a b
    rw [H a (mem_range.1 ha) b (mem_range.1 hb), K a (mem_range.1 ha) b (mem_range.1 hb)]

theorem ip_zero_left (n : ℕ) (Ψ : ℕ → ℕ → ℝ) : ip n 0 Ψ = 0 := by simp [ip]

theorem ip_zero_right (n : ℕ) (Ψ : ℕ → ℕ → ℝ) : ip n Ψ 0 = 0 := by simp [ip]

theorem ip_add_left (n : ℕ) (Φ Φ' Ψ : ℕ → ℕ → ℝ) : ip n (Φ + Φ') Ψ = ip n Φ Ψ + ip n Φ' Ψ := by
  simp only [ip, Pi.add_apply, add_mul, sum_add_distrib]

theorem ip_add_right (n : ℕ) (Φ Ψ Ψ' : ℕ → ℕ → ℝ) : ip n Φ (Ψ + Ψ') = ip n Φ Ψ + ip n Φ Ψ' := by
  simp only [ip, Pi.add_apply, mul_add, sum_add_distrib]

theorem ip_sub_left (n : ℕ) (Φ Φ' Ψ : ℕ → ℕ → ℝ) : ip n (Φ - Φ') Ψ = ip n Φ Ψ - ip n Φ' Ψ := by
  simp only [ip, Pi.sub_apply, sub_mul, sum_sub_distrib]

theorem ip_sub_right (n : ℕ) (Φ Ψ Ψ' : ℕ → ℕ → ℝ) : ip n Φ (Ψ - Ψ') = ip n Φ Ψ - ip n Φ Ψ' := by
  simp only [ip, Pi.sub_apply, mul_sub, sum_sub_distrib]

theorem ip_smul_left (n : ℕ) (c : ℝ) (Φ Ψ : ℕ → ℕ → ℝ) : ip n (c • Φ) Ψ = c * ip n Φ Ψ := by
  simp only [ip, Pi.smul_apply, smul_eq_mul, mul_sum, mul_assoc]

theorem ip_smul_right (n : ℕ) (c : ℝ) (Φ Ψ : ℕ → ℕ → ℝ) : ip n Φ (c • Ψ) = c * ip n Φ Ψ := by
  rw [ip_comm, ip_smul_left, ip_comm]

theorem eq_zero_of_ip_self {Φ : ℕ → ℕ → ℝ} (H : ip n Φ Φ = 0) (a : ℕ) (ha : a < 2 ^ n) (b : ℕ)
    (hb : b < 2 ^ n) : Φ a b = 0 :=
  (sum_mul_self_eq_zero_iff _ _).1
    ((sum_eq_zero_iff_of_nonneg fun a _ => ip1_self_nonneg n (Φ a)).1 H a (mem_range.2 ha))
    b (mem_range.2 hb)

theorem ip_eq_zero_of_self {Φ : ℕ → ℕ → ℝ} (H : ip n Φ Φ = 0) (Ψ : ℕ → ℕ → ℝ) : ip n Φ Ψ = 0 :=
  (ip_congr (Φ' := 0) (eq_zero_of_ip_self H) fun _ _ _ _ => rfl).trans (ip_zero_left n Ψ)

/-! ### Operators on one species -/

abbrev Op2 := Module.End ℝ (ℕ → ℕ → ℝ)

def onUp (X : Op) : Op2 where
  toFun Ψ a b := X (Ψ · b) a
  map_add' Φ Ψ := funext₂ fun a b => congr_fun (X.map_add (Φ · b) (Ψ · b)) a
  map_smul' c Ψ := funext₂ fun a b => congr_fun (X.map_smul c (Ψ · b)) a

def onDn (X : Op) : Op2 where
  toFun Ψ a := X (Ψ a)
  map_add' Φ Ψ := funext fun a => X.map_add (Φ a) (Ψ a)
  map_smul' c Ψ := funext fun a => X.map_smul c (Ψ a)

theorem onUp_apply (X : Op) (Ψ : ℕ → ℕ → ℝ) (a b : ℕ) : onUp X Ψ a b = X (Ψ · b) a := rfl

theorem onDn_apply (X : Op) (Ψ : ℕ → ℕ → ℝ) (a : ℕ) : onDn X Ψ a = X (Ψ a) := rfl

theorem onUp_mul (X Y : Op) : onUp (X * Y) = onUp X * onUp Y := rfl

theorem onDn_mul (X Y : Op) : onDn (X * Y) = onDn X * onDn Y := rfl

theorem onUp_one : onUp 1 = 1 := rfl

theorem onDn_one : onDn 1 = 1 := rfl

theorem Adj.up_dn {X X' : Op} (H : Adj n X X') (Y : Op) : Commute (onUp X) (onDn Y) := by
  refine LinearMap.ext fun Ψ => funext₂ fun a b => ?_
  --> Ψ : ℕ → ℕ → ℝ;  a b : ℕ  ⊢ (onUp X * onDn Y) Ψ a b = (onDn Y * onUp X) Ψ a b
  have e := H.apply_eq (a := a) (n.le_add_right a) ((a.le_add_left n).trans_lt Nat.lt_two_pow_self)
  --> e : ∀ (f : ℕ → ℝ), X f a = ∑ b ∈ range (2 ^ (n + a)), X' (Pi.single a 1) b * f b
  have : onUp X Ψ a = ∑ c ∈ range (2 ^ (n + a)), X' (Pi.single a 1) c • Ψ c := by
    funext b
    --> ⊢ (onUp X) Ψ a b = (∑ c ∈ range (2 ^ (n + a)), X' (Pi.single a 1) c • Ψ c) b
    rw [onUp_apply, e, Finset.sum_apply]
    --> ⊢ ∑ b_1 ∈ range (2 ^ (n + a)), X' (Pi.single a 1) b_1 * Ψ b_1 b = ∑ c ∈ range (2 ^ (n + a)), (X' (Pi.single a 1) c • Ψ c) b
    rfl
  rw [Module.End.mul_apply, Module.End.mul_apply, onUp_apply, e, onDn_apply, this]
  --> ⊢ ∑ b_1 ∈ range (2 ^ (n + a)), X' (Pi.single a 1) b_1 * (onDn Y) Ψ b_1 b = Y (∑ c ∈ range (2 ^ (n + a)), X' (Pi.single a 1) c • Ψ c) b
  simp only [map_sum, map_smul, Finset.sum_apply]
  --> ⊢ … = ∑ c ∈ range (2 ^ (n + a)), (X' (Pi.single a 1) c • Y (Ψ c)) b
  rfl

theorem Adj.ip_up {X X' : Op} (H : Adj n X X') (Φ Ψ : ℕ → ℕ → ℝ) :
    ip n (onUp X Φ) Ψ = ip n Φ (onUp X' Ψ) := by
  rw [ip_eq_sum_up, ip_eq_sum_up]
  --> ⊢ (∑ b ∈ range (2 ^ n), ip1 n (fun x => (onUp X) Φ x b) fun x => Ψ x b) = ∑ b ∈ range (2 ^ n), ip1 n (fun x => Φ x b) fun x => (onUp X') Ψ x b
  exact sum_congr rfl fun b _ => H n le_rfl _ _

theorem Adj.ip_dn {X X' : Op} (H : Adj n X X') (Φ Ψ : ℕ → ℕ → ℝ) :
    ip n (onDn X Φ) Ψ = ip n Φ (onDn X' Ψ) :=
  sum_congr rfl fun a _ => H n le_rfl _ _

/-! ### The Hamiltonian -/

def HamL (n : ℕ) (h : ℕ → ℕ → ℝ) : Op2 :=
  onUp (dGL n h) + onDn (dGL n h) + (3 : ℝ) • (onUp (creL 0 * annL 0) * onDn (creL 0 * annL 0))

theorem HamL_apply (n : ℕ) (h Ψ : ℕ → ℕ → ℝ) : HamL n h Ψ = Ham n h Ψ := by
  funext a b
  --> a b : ℕ  ⊢ (HamL n h) Ψ a b = Ham n h Ψ a b
  simp only [HamL, Ham, LinearMap.add_apply, LinearMap.smul_apply, Module.End.mul_apply, Pi.add_apply,
    Pi.smul_apply, onUp_apply, onDn_apply, dGL_apply, annL_apply, creL_apply, cre_ann_self]
  --> ⊢ (dG n h (fun x => Ψ x b) a + dG n h (Ψ a) b + 3 • if a.testBit 0 = true then if b.testBit 0 = true then Ψ a b else 0 else 0) = dG n h (fun x => Ψ x b) a + dG n h (Ψ a) b + (if a % 2 = 1 ∧ b % 2 = 1 then 3 else 0) * Ψ a b
  by_cases ha : a % 2 = 1 <;> by_cases hb : b % 2 = 1 <;> simp [ha, hb]

theorem Ham_add (n : ℕ) (h Φ Ψ : ℕ → ℕ → ℝ) : Ham n h (Φ + Ψ) = Ham n h Φ + Ham n h Ψ := by
  simp only [← HamL_apply, map_add]

theorem Ham_sub (n : ℕ) (h Φ Ψ : ℕ → ℕ → ℝ) : Ham n h (Φ - Ψ) = Ham n h Φ - Ham n h Ψ := by
  simp only [← HamL_apply, map_sub]

theorem Ham_smul (n : ℕ) (h : ℕ → ℕ → ℝ) (c : ℝ) (Ψ : ℕ → ℕ → ℝ) :
    Ham n h (c • Ψ) = c • Ham n h Ψ := by
  simp only [← HamL_apply, map_smul]

theorem Ham_congr_mat (H : ∀ i, i < n → ∀ j, j < n → h i j = g i j) : Ham n h = Ham n g := by
  unfold Ham
  --> ⊢ (fun Ψ a b => dG n h (fun a' => Ψ a' b) a + dG n h (Ψ a) b + (if a % 2 = 1 ∧ b % 2 = 1 then 3 else 0) * Ψ a b) = fun Ψ a b => dG n g (fun a' => Ψ a' b) a + dG n g (Ψ a) b + (if a % 2 = 1 ∧ b % 2 = 1 then 3 else 0) * Ψ a b
  rw [dG_congr_mat H]

theorem Ham_congr {Ψ Ψ' : ℕ → ℕ → ℝ} (h : ℕ → ℕ → ℝ)
    (H : ∀ a, a < 2 ^ n → ∀ b, b < 2 ^ n → Ψ a b = Ψ' a b) (a : ℕ) (ha : a < 2 ^ n) (b : ℕ)
    (hb : b < 2 ^ n) : Ham n h Ψ a b = Ham n h Ψ' a b := by
  rw [Ham, Ham, H a ha b hb, dG_congr h (H a ha) hb, dG_congr h (fun a ha => H a ha b hb) ha]

theorem ip_Ham_symm (hh : IsSym n h) (Φ Ψ : ℕ → ℕ → ℝ) :
    ip n (Ham n h Φ) Ψ = ip n Φ (Ham n h Ψ) := by
  have e (Ψ : ℕ → ℕ → ℝ) : Ham n h Ψ = onUp (dGL n h) Ψ + onDn (dGL n h) Ψ
      + fun a b => (if a % 2 = 1 ∧ b % 2 = 1 then 3 else 0) * Ψ a b := by
    funext a b
    --> a b : ℕ  ⊢ Ham n h Ψ a b = (… + …) a b
    simp only [Ham, Pi.add_apply, onUp_apply, onDn_apply, dGL_apply]
  simp only [e, ip_add_left, ip_add_right, (adj_dGL_self hh).ip_up, (adj_dGL_self hh).ip_dn]
  --> ⊢ ip n Φ ((onUp (dGL n h)) Ψ) + ip n Φ ((onDn (dGL n h)) Ψ) + ip n (fun a b => (if a % 2 = 1 ∧ b % 2 = 1 then 3 else 0) * Φ a b) Ψ = ip n Φ ((onUp (dGL n h)) Ψ) + ip n Φ ((onDn (dGL n h)) Ψ) + ip n Φ fun a b => (if a % 2 = 1 ∧ b % 2 = 1 then 3 else 0) * Ψ a b
  congr 1
  --> ⊢ ip n (fun a b => (if a % 2 = 1 ∧ b % 2 = 1 then 3 else 0) * Φ a b) Ψ = ip n Φ fun a b => (if a % 2 = 1 ∧ b % 2 = 1 then 3 else 0) * Ψ a b
  exact sum_congr rfl fun a _ => sum_congr rfl fun b _ => by ring

theorem ip_Ham (n m : ℕ) (h Φ Ψ : ℕ → ℕ → ℝ) :
    ip n Φ (Ham m h Ψ) = ∑ b ∈ range (2 ^ n), ip1 n (Φ · b) (dG m h (Ψ · b))
      + ∑ a ∈ range (2 ^ n), ip1 n (Φ a) (dG m h (Ψ a))
      + ip n Φ fun a b => (if a % 2 = 1 ∧ b % 2 = 1 then 3 else 0) * Ψ a b := by
  rw [← ip_eq_sum_dn n Φ, ← ip_eq_sum_up n Φ fun a b => dG m h (Ψ · b) a, ← ip_add_right,
    ← ip_add_right]
  --> ⊢ ip n Φ (Ham m h Ψ) = ip n Φ (((fun a b => dG m h (fun x => Ψ x b) a) + fun a => dG m h (Ψ a)) + …)
  rfl

/-- A one-species comparison gives a comparison of the Hamiltonians. -/
theorem ip_Ham_le {c : ℝ} (H : ∀ f, ip1 n f (dG n g f) ≤ ip1 n f (dG n h f) + c * ip1 n f f)
    (Ψ : ℕ → ℕ → ℝ) : ip n Ψ (Ham n g Ψ) ≤ ip n Ψ (Ham n h Ψ) + 2 * c * ip n Ψ Ψ := by
  have h1 := sum_le_sum (s := range (2 ^ n)) fun b _ => H (Ψ · b)
  --> h1 : ∑ i ∈ range (2 ^ n), ip1 n (fun x => Ψ x i) (dG n g fun x => Ψ x i) ≤ ∑ i ∈ range (2 ^ n), (ip1 n (fun x => Ψ x i) (dG n h fun x => Ψ x i) + c * ip1 n (fun x => Ψ x i) fun x => Ψ x i)
  have h2 := sum_le_sum (s := range (2 ^ n)) fun a _ => H (Ψ a)
  --> h2 : ∑ i ∈ range (2 ^ n), ip1 n (Ψ i) (dG n g (Ψ i)) ≤ ∑ i ∈ range (2 ^ n), (ip1 n (Ψ i) (dG n h (Ψ i)) + c * ip1 n (Ψ i) (Ψ i))
  rw [sum_add_distrib, ← mul_sum] at h1 h2
  --> h1 : … ≤ ∑ x ∈ range (2 ^ n), ip1 n (fun x_1 => Ψ x_1 x) (dG n h fun x_1 => Ψ x_1 x) + c * ∑ i ∈ range (2 ^ n), …
  --> h2 : … ≤ ∑ x ∈ range (2 ^ n), ip1 n (Ψ x) (dG n h (Ψ x)) + c * ∑ i ∈ range (2 ^ n), ip1 n (Ψ i) (Ψ i)
  rw [← ip_eq_sum_up n Ψ Ψ] at h1
  --> h1 : … ≤ … + c * ip n Ψ Ψ
  rw [← ip_eq_sum_dn n Ψ Ψ] at h2
  --> h2 : … ≤ … + c * ip n Ψ Ψ
  rw [ip_Ham, ip_Ham]
  --> ⊢ (∑ b ∈ range (2 ^ n), ip1 n (fun x => Ψ x b) (dG n g fun x => Ψ x b) + ∑ a ∈ range (2 ^ n), ip1 n (Ψ a) (dG n g (Ψ a)) + ip n Ψ fun a b => (if a % 2 = 1 ∧ b % 2 = 1 then 3 else 0) * Ψ a b) ≤ (∑ b ∈ range (2 ^ n), ip1 n (fun x => Ψ x b) (dG n h fun x => Ψ x b) + ∑ a ∈ range (2 ^ n), ip1 n (Ψ a) (dG n h (Ψ a)) + ip n Ψ fun a b => (if a % 2 = 1 ∧ b % 2 = 1 then 3 else 0) * Ψ a b) + 2 * c * ip n Ψ Ψ
  linarith

theorem ip1_ann_le {i : ℕ} (hi : i < n) (f : ℕ → ℝ) : ip1 n (ann i f) (ann i f) ≤ ip1 n f f := by
  rw [ip1_ann hi]
  --> ⊢ ip1 n f (cre i (ann i f)) ≤ ip1 n f f
  refine sum_le_sum fun a _ => ?_
  --> a : ℕ;  x✝ : a ∈ range (2 ^ n)  ⊢ f a * cre i (ann i f) a ≤ f a * f a
  rw [cre_ann_self]
  --> ⊢ (f a * if a.testBit i = true then f a else 0) ≤ f a * f a
  split_ifs <;> simp [mul_self_nonneg]

theorem exists_lower (n : ℕ) (h : ℕ → ℕ → ℝ) : ∃ E, ∀ Ψ, E * ip n Ψ Ψ ≤ ip n Ψ (Ham n h Ψ) := by
  have H (f : ℕ → ℝ) : ip1 n f (dG n 0 f)
      ≤ ip1 n f (dG n h f) + (∑ i ∈ range n, ∑ j ∈ range n, |h i j|) * ip1 n f f := by
    simp only [ip1_dG le_rfl, sum_mul, ← sum_add_distrib]
    --> ⊢ ∑ i ∈ range n, ∑ j ∈ range n, 0 i j * ip1 n (ann i f) (ann j f) ≤ ∑ x ∈ range n, ∑ x_1 ∈ range n, (h x x_1 * ip1 n (ann x f) (ann x_1 f) + |h x x_1| * ip1 n f f)
    refine sum_le_sum fun i hi => sum_le_sum fun j hj => ?_
    --> i : ℕ;  hi : i ∈ range n;  j : ℕ;  hj : j ∈ range n
    --> ⊢ 0 i j * ip1 n (ann i f) (ann j f) ≤ h i j * ip1 n (ann i f) (ann j f) + |h i j| * ip1 n f f
    have h1 := ip1_ann_le (mem_range.1 hi) f
    --> h1 : ip1 n (ann i f) (ann i f) ≤ ip1 n f f
    have h2 := ip1_ann_le (mem_range.1 hj) f
    --> h2 : ip1 n (ann j f) (ann j f) ≤ ip1 n f f
    have h3 := ip1_self_nonneg n (ann i f + ann j f)
    --> h3 : 0 ≤ ip1 n (ann i f + ann j f) (ann i f + ann j f)
    have h4 := ip1_self_nonneg n (ann i f - ann j f)
    --> h4 : 0 ≤ ip1 n (ann i f - ann j f) (ann i f - ann j f)
    simp only [ip1_add_left, ip1_add_right, ip1_sub_left, ip1_sub_right,
      ip1_comm n (ann j f) (ann i f)] at h3 h4
    --> h3 : 0 ≤ ip1 n (ann i f) (ann i f) + ip1 n (ann i f) (ann j f) + (ip1 n (ann i f) (ann j f) + ip1 n (ann j f) (ann j f))
    --> h4 : 0 ≤ ip1 n (ann i f) (ann i f) - ip1 n (ann i f) (ann j f) - (ip1 n (ann i f) (ann j f) - ip1 n (ann j f) (ann j f))
    simp only [Pi.zero_apply, zero_mul]
    --> ⊢ 0 ≤ h i j * ip1 n (ann i f) (ann j f) + |h i j| * ip1 n f f
    rcases abs_cases (h i j) with ⟨e, s⟩ | ⟨e, s⟩ <;> rw [e] <;> nlinarith
  refine ⟨-(2 * ∑ i ∈ range n, ∑ j ∈ range n, |h i j|), fun Ψ => ?_⟩
  --> Ψ : ℕ → ℕ → ℝ  ⊢ -(2 * ∑ i ∈ range n, ∑ j ∈ range n, |h i j|) * ip n Ψ Ψ ≤ ip n Ψ (Ham n h Ψ)
  have h0 : 0 ≤ ip n Ψ (Ham n 0 Ψ) := sum_nonneg fun a _ => sum_nonneg fun b _ => by
    --> a : ℕ;  x✝¹ : a ∈ range (2 ^ n);  b : ℕ;  x✝ : b ∈ range (2 ^ n)  ⊢ 0 ≤ Ψ a b * Ham n 0 Ψ a b
    simp only [Ham, dG, Pi.zero_apply, zero_mul, sum_const_zero]
    --> ⊢ 0 ≤ Ψ a b * (0 + 0 + (if a % 2 = 1 ∧ b % 2 = 1 then 3 else 0) * Ψ a b)
    split_ifs <;> nlinarith [mul_self_nonneg (Ψ a b)]
  linarith [ip_Ham_le H Ψ]

/-! ### The ground energy -/

theorem E0_mul_le' (n : ℕ) (h Ψ : ℕ → ℕ → ℝ) : E0 n h * ip n Ψ Ψ ≤ ip n Ψ (Ham n h Ψ) := by
  rcases (ip_self_nonneg n Ψ).eq_or_lt' with h0 | h0
  --> h0 : ip n Ψ Ψ = 0
  · rw [h0, ip_eq_zero_of_self h0, mul_zero]
  --> h0 : 0 < ip n Ψ Ψ
  obtain ⟨E, hE⟩ := exists_lower n h
  --> E : ℝ;  hE : ∀ (Ψ : ℕ → ℕ → ℝ), E * ip n Ψ Ψ ≤ ip n Ψ (Ham n h Ψ)
  have hc := Real.mul_self_sqrt (inv_pos.2 h0).le
  --> hc : √(ip n Ψ Ψ)⁻¹ * √(ip n Ψ Ψ)⁻¹ = (ip n Ψ Ψ)⁻¹
  rw [← le_div_iff₀ h0]
  --> ⊢ E0 n h ≤ ip n Ψ (Ham n h Ψ) / ip n Ψ Ψ
  refine csInf_le ⟨E, ?_⟩ ⟨√(ip n Ψ Ψ)⁻¹ • Ψ, ?_, ?_⟩
  --> ⊢ E ∈ lowerBounds ((fun Ψ => ip n Ψ (Ham n h Ψ)) '' {Ψ | ip n Ψ Ψ = 1})
  · rintro _ ⟨Φ, hΦ : _ = _, rfl⟩
    --> Φ : ℕ → ℕ → ℝ;  hΦ : ip n Φ Φ = 1  ⊢ E ≤ (fun Ψ => ip n Ψ (Ham n h Ψ)) Φ
    simpa only [hΦ, mul_one] using hE Φ
  --> ⊢ √(ip n Ψ Ψ)⁻¹ • Ψ ∈ {Ψ | ip n Ψ Ψ = 1}
  · rw [Set.mem_ofPred_eq, ip_smul_left, ip_smul_right, ← mul_assoc, hc, inv_mul_cancel₀ h0.ne']
  --> ⊢ (fun Ψ => ip n Ψ (Ham n h Ψ)) (√(ip n Ψ Ψ)⁻¹ • Ψ) = ip n Ψ (Ham n h Ψ) / ip n Ψ Ψ
  · simp only [Ham_smul, ip_smul_left, ip_smul_right, ← mul_assoc, hc, inv_mul_eq_div]

theorem le_E0' {E : ℝ} (H : ∀ Ψ, E * ip n Ψ Ψ ≤ ip n Ψ (Ham n h Ψ)) : E ≤ E0 n h := by
  refine le_csInf ⟨_, fun a b => if b = 0 then if a = 0 then 1 else 0 else 0, by simp [ip], rfl⟩ ?_
  --> ⊢ ∀ b ∈ (fun Ψ => ip n Ψ (Ham n h Ψ)) '' {Ψ | ip n Ψ Ψ = 1}, E ≤ b
  rintro _ ⟨Φ, hΦ : _ = _, rfl⟩
  --> Φ : ℕ → ℕ → ℝ;  hΦ : ip n Φ Φ = 1  ⊢ E ≤ (fun Ψ => ip n Ψ (Ham n h Ψ)) Φ
  simpa only [hΦ, mul_one] using H Φ

theorem E0_congr' (H : ∀ i, i < n → ∀ j, j < n → h i j = g i j) : E0 n h = E0 n g := by
  rw [E0, E0, Ham_congr_mat H]

theorem gap_congr {β : ℝ} (H : ∀ i, i < n → ∀ j, j < n → h i j = g i j) : Gap n h β ↔ Gap n g β := by
  rw [Gap, Gap, Ham_congr_mat H]

theorem E0_one' (H : h 0 0 = -1) : E0 1 h = -1 := by
  have e (Ψ : ℕ → ℕ → ℝ) : ip 1 Ψ (Ham 1 h Ψ) = Ψ 1 1 ^ 2 - Ψ 0 1 ^ 2 - Ψ 1 0 ^ 2 := by
    simp [ip, Ham, dG, sum_range_succ, cre_ann_self, H]
    --> ⊢ -(Ψ 0 1 * Ψ 0 1) + (-(Ψ 1 0 * Ψ 1 0) + Ψ 1 1 * (-Ψ 1 1 + -Ψ 1 1 + 3 * Ψ 1 1)) = Ψ 1 1 ^ 2 - Ψ 0 1 ^ 2 - Ψ 1 0 ^ 2
    ring
  have e' (Ψ : ℕ → ℕ → ℝ) : ip 1 Ψ Ψ = Ψ 0 0 ^ 2 + Ψ 0 1 ^ 2 + Ψ 1 0 ^ 2 + Ψ 1 1 ^ 2 := by
    simp [ip, sum_range_succ]
    --> ⊢ Ψ 0 0 * Ψ 0 0 + Ψ 0 1 * Ψ 0 1 + (Ψ 1 0 * Ψ 1 0 + Ψ 1 1 * Ψ 1 1) = …
    ring
  refine le_antisymm ?_ (le_E0' fun Ψ => ?_)
  --> ⊢ E0 1 h ≤ -1
  · have := E0_mul_le' 1 h fun a b => if a = 0 ∧ b = 1 then 1 else 0
    --> this : (E0 1 h * ip 1 (fun a b => if a = 0 ∧ b = 1 then 1 else 0) fun a b => if a = 0 ∧ b = 1 then 1 else 0) ≤ ip 1 (fun a b => if a = 0 ∧ b = 1 then 1 else 0) (Ham 1 h fun a b => if a = 0 ∧ b = 1 then 1 else 0)
    rw [e, e'] at this
    --> this : E0 1 h * ((if 0 = 0 ∧ 0 = 1 then 1 else 0) ^ 2 + (if 0 = 0 ∧ 1 = 1 then 1 else 0) ^ 2 + (if 1 = 0 ∧ 0 = 1 then 1 else 0) ^ 2 + (if 1 = 0 ∧ 1 = 1 then 1 else 0) ^ 2) ≤ (if 1 = 0 ∧ 1 = 1 then 1 else 0) ^ 2 - (if 0 = 0 ∧ 1 = 1 then 1 else 0) ^ 2 - (if 1 = 0 ∧ 0 = 1 then 1 else 0) ^ 2
    simpa using this
  --> Ψ : ℕ → ℕ → ℝ  ⊢ -1 * ip 1 Ψ Ψ ≤ ip 1 Ψ (Ham 1 h Ψ)
  · rw [e, e']
    --> ⊢ -1 * (Ψ 0 0 ^ 2 + Ψ 0 1 ^ 2 + Ψ 1 0 ^ 2 + Ψ 1 1 ^ 2) ≤ Ψ 1 1 ^ 2 - Ψ 0 1 ^ 2 - Ψ 1 0 ^ 2
    linarith [sq_nonneg (Ψ 0 0), sq_nonneg (Ψ 1 1)]

theorem gap_mono {β β' : ℝ} (H : Gap n h β) (hβ : β' ≤ β) : Gap n h β' :=
  H.imp fun _ H Ψ hΨ => (mul_le_mul_of_nonneg_right hβ (ip_self_nonneg n Ψ)).trans (H Ψ hΨ)

theorem E0_le_add {c : ℝ} (H : ∀ Ψ, ip n Ψ (Ham n g Ψ) ≤ ip n Ψ (Ham n h Ψ) + c * ip n Ψ Ψ) :
    E0 n g ≤ E0 n h + c :=
  sub_le_iff_le_add.1 <| le_E0' fun Ψ => by linarith [H Ψ, E0_mul_le' n g Ψ]

theorem gap_sub {c β : ℝ} (H : ∀ Ψ, ip n Ψ (Ham n g Ψ) ≤ ip n Ψ (Ham n h Ψ) + c * ip n Ψ Ψ)
    (G : Gap n g β) : Gap n h (β - c) :=
  G.imp fun _ G Ψ hΨ => by linarith [H Ψ, G Ψ hΨ]

theorem E0_le_of_trial' {Ψ : ℕ → ℕ → ℝ} {E : ℝ} (H : ip n Ψ (Ham n h Ψ - E • Ψ) < 0) :
    E0 n h ≤ E := by
  rw [ip_sub_right, ip_smul_right, sub_neg] at H
  --> H : ip n Ψ (Ham n h Ψ) < E * ip n Ψ Ψ
  exact (lt_of_mul_lt_mul_right ((E0_mul_le' n h Ψ).trans_lt H) (ip_self_nonneg n Ψ)).le

theorem temple' {Ψ : ℕ → ℕ → ℝ} {E β : ℝ} (hh : IsSym n h) (hgap : Gap n h β) (hE : E ≤ β)
    (H : ip n (Ham n h Ψ - E • Ψ) (Ham n h Ψ - β • Ψ) < 0) : E ≤ E0 n h := by
  obtain ⟨Φ, hΦ⟩ := hgap
  --> Φ : ℕ → ℕ → ℝ;  hΦ : ∀ (Ψ : ℕ → ℕ → ℝ), ip n Φ Ψ = 0 → β * ip n Ψ Ψ ≤ ip n Ψ (Ham n h Ψ)
  obtain ⟨δ, rfl⟩ : ∃ δ, E = β - δ := ⟨β - E, by ring⟩
  --> ⊢ β - δ ≤ E0 n h
  obtain ⟨K, hK⟩ : ∃ K, Ham n h Ψ = K + β • Ψ := ⟨_, (sub_add_cancel _ _).symm⟩
  have H : ip n K K + δ * ip n Ψ K < 0 := by
    rw [hK, add_sub_cancel_right, ip_sub_left, ip_add_left, ip_smul_left, ip_smul_left] at H
    --> H : ip n K K + β * ip n Ψ K - (β - δ) * ip n Ψ K < 0
    linarith
  have hKK := ip_self_nonneg n K
  --> hKK : 0 ≤ ip n K K
  have hΨK : ip n Ψ K < 0 := by nlinarith
  have hδ : 0 < δ := by nlinarith
  have hs : ip n Φ Ψ ≠ 0 := fun h0 => by
    --> h0 : ip n Φ Ψ = 0  ⊢ False
    have := hΦ Ψ h0
    --> this : β * ip n Ψ Ψ ≤ ip n Ψ (Ham n h Ψ)
    rw [hK, ip_add_right, ip_smul_right] at this
    --> this : β * ip n Ψ Ψ ≤ ip n Ψ K + β * ip n Ψ Ψ
    linarith
  refine le_E0' fun x => ?_
  --> x : ℕ → ℕ → ℝ  ⊢ (β - δ) * ip n x x ≤ ip n x (Ham n h x)
  obtain ⟨t, ht⟩ : ∃ t : ℝ, ip n Φ (x - t • Ψ) = 0 :=
    ⟨ip n Φ x / ip n Φ Ψ, by rw [ip_sub_right, ip_smul_right, div_mul_cancel₀ _ hs, sub_self]⟩
  have h1 := hΦ _ ht
  --> h1 : β * ip n (x - t • Ψ) (x - t • Ψ) ≤ ip n (x - t • Ψ) (Ham n h (x - t • Ψ))
  have h2 := ip_self_nonneg n (δ • x + t • K)
  --> h2 : 0 ≤ ip n (δ • x + t • K) (δ • x + t • K)
  simp only [Ham_sub, Ham_smul, ip_sub_left, ip_sub_right, ip_smul_left, ip_smul_right,
    ← ip_Ham_symm hh Ψ x, hK, ip_add_left, ip_add_right, ip_comm n K x, ip_comm n Ψ x] at h1 h2
  --> h1 : β * (ip n x x - t * ip n x Ψ - t * (ip n x Ψ - t * ip n Ψ Ψ)) ≤ ip n x (Ham n h x) - t * (ip n x K + β * ip n x Ψ) - t * (ip n x K - t * ip n Ψ K + β * (ip n x Ψ - t * ip n Ψ Ψ))
  --> h2 : 0 ≤ δ * (δ * ip n x x + t * ip n x K) + t * (δ * ip n x K + t * ip n K K)
  refine le_of_mul_le_mul_left ?_ hδ
  --> ⊢ δ * ((β - δ) * ip n x x) ≤ δ * ip n x (Ham n h x)
  linear_combination δ * h1 + h2 + t ^ 2 * H.le

end

end AIM.Fock

end

section -- AIM.Fock.Succ


/-! Adding orbitals at the top: freezing them, and decoupled ones. -/

namespace AIM.Fock

open Finset

noncomputable section

variable {n m : ℕ} {h g : ℕ → ℕ → ℝ}

theorem two_pow_add_eq_flip {a : ℕ} (ha : a < 2 ^ n) : 2 ^ n + a = a ^^^ 2 ^ n := by
  have e := Nat.two_pow_add_eq_or_of_lt ha 1
  --> e : 2 ^ n * 1 + a = 2 ^ n * 1 ||| a
  rw [mul_one] at e
  --> e : 2 ^ n + a = 2 ^ n ||| a
  refine Nat.eq_of_testBit_eq fun i => ?_
  --> i : ℕ  ⊢ (2 ^ n + a).testBit i = (a ^^^ 2 ^ n).testBit i
  rw [e, Nat.testBit_or, testBit_flip, Nat.testBit_two_pow]
  --> ⊢ (decide (n = i) || a.testBit i) = if n = i then !a.testBit i else a.testBit i
  split_ifs with hi
  --> hi : n = i  ⊢ (decide (n = i) || a.testBit i) = !a.testBit i
  · simp [← hi, Nat.testBit_lt_two_pow ha]
  --> hi : ¬n = i  ⊢ (decide (n = i) || a.testBit i) = a.testBit i
  · simp [hi]

theorem sum_two_pow_succ (n : ℕ) (F : ℕ → ℝ) : ∑ a ∈ range (2 ^ (n + 1)), F a
    = ∑ a ∈ range (2 ^ n), F a + ∑ a ∈ range (2 ^ n), F (2 ^ n + a) := by
  rw [pow_succ, mul_two, sum_range_add]

/-! ### One species -/

/-- `f0` and `f1` are the parts of `f` with orbital `n` empty and occupied. -/
structure Split1 (n : ℕ) (f f0 f1 : ℕ → ℝ) : Prop where
  e0 : ∀ a, a < 2 ^ n → f a = f0 a
  e1 : ∀ a, a < 2 ^ n → f (2 ^ n + a) = f1 a

variable {f f0 f1 : ℕ → ℝ}

theorem Split1.ip1_eq {k k0 k1 : ℕ → ℝ} (F : Split1 n f f0 f1) (K : Split1 n k k0 k1) :
    ip1 (n + 1) f k = ip1 n f0 k0 + ip1 n f1 k1 := by
  rw [ip1, sum_two_pow_succ]
  --> ⊢ ∑ a ∈ range (2 ^ n), f a * k a + ∑ a ∈ range (2 ^ n), f (2 ^ n + a) * k (2 ^ n + a) = ip1 n f0 k0 + ip1 n f1 k1
  congr 1 <;> refine sum_congr rfl fun a ha => ?_
  --> a : ℕ;  ha : a ∈ range (2 ^ n)  ⊢ f a * k a = f0 a * k0 a
  · rw [F.e0 a (mem_range.1 ha), K.e0 a (mem_range.1 ha)]
  --> a : ℕ;  ha : a ∈ range (2 ^ n)  ⊢ f (2 ^ n + a) * k (2 ^ n + a) = f1 a * k1 a
  · rw [F.e1 a (mem_range.1 ha), K.e1 a (mem_range.1 ha)]

theorem Split1.ann_low (F : Split1 n f f0 f1) {i : ℕ} (hi : i < n) :
    Split1 n (ann i f) (ann i f0) (ann i f1) := by
  refine ⟨fun a ha => ann_congr F.e0 hi ha, fun a ha => ?_⟩
  --> a : ℕ;  ha : a < 2 ^ n  ⊢ ann i f (2 ^ n + a) = ann i f1 a
  rw [ann, ann, ← F.e1 _ (flip_lt hi ha), two_pow_add_eq_flip ha, two_pow_add_eq_flip (flip_lt hi ha),
    testBit_flip_ne hi.ne', jw_flip_of_le hi.le, xor_xor_comm]

theorem Split1.ann_top (F : Split1 n f f0 f1) : Split1 n (ann n f) (fun a => jw n a * f1 a) 0 := by
  refine ⟨fun a ha => ?_, fun a ha => ?_⟩
  --> a : ℕ;  ha : a < 2 ^ n  ⊢ ann n f a = jw n a * f1 a
  · simp [ann, Nat.testBit_lt_two_pow ha, ← two_pow_add_eq_flip ha, F.e1 a ha]
  --> a : ℕ;  ha : a < 2 ^ n  ⊢ ann n f (2 ^ n + a) = 0 a
  · simp [ann, Nat.testBit_lt_two_pow ha, two_pow_add_eq_flip ha]

/-- The part of the energy that moves a particle between orbital `n` and the lower ones. -/
def crossTerm (n : ℕ) (h : ℕ → ℕ → ℝ) (f0 f1 : ℕ → ℝ) : ℝ :=
  ∑ i ∈ range n, (h i n + h n i) * ip1 n (ann i f0) fun a => jw n a * f1 a

theorem Split1.ip1_dG_eq (F : Split1 n f f0 f1) (h : ℕ → ℕ → ℝ) :
    ip1 (n + 1) f (dG (n + 1) h f)
      = ip1 n f0 (dG n h f0) + ip1 n f1 (dG n h f1) + h n n * ip1 n f1 f1 + crossTerm n h f0 f1 := by
  have L (i : ℕ) (hi : i ∈ range n) := F.ann_low (mem_range.1 hi)
  --> L : ∀ i ∈ range n, Split1 n (ann i f) (ann i f0) (ann i f1)
  have e : ip1 n (fun a => jw n a * f1 a) (fun a => jw n a * f1 a) = ip1 n f1 f1 :=
    sum_congr rfl fun a _ => by linear_combination f1 a * f1 a * jw_mul_self n a
  simp only [ip1_dG le_rfl, crossTerm, sum_range_succ, F.ann_top.ip1_eq F.ann_top, e, ip1_zero_left,
    add_zero]
  rw [add_right_comm _ (h n n * _), ← add_assoc, add_left_inj]
  --> ⊢ ∑ x ∈ range n, (∑ j ∈ range n, h x j * ip1 (n + 1) (ann x f) (ann j f) + h x n * ip1 (n + 1) (ann x f) (ann n f)) + ∑ j ∈ range n, h n j * ip1 (n + 1) (ann n f) (ann j f) = ∑ i ∈ range n, ∑ j ∈ range n, h i j * ip1 n (ann i f0) (ann j f0) + ∑ i ∈ range n, ∑ j ∈ range n, h i j * ip1 n (ann i f1) (ann j f1) + ∑ i ∈ range n, (h i n + h n i) * ip1 n (ann i f0) fun a => jw n a * f1 a
  simp only [← sum_add_distrib]
  --> ⊢ ∑ x ∈ range n, (… + … + h n x * ip1 (n + 1) (ann n f) (ann x f)) = ∑ x ∈ range n, (∑ x_1 ∈ range n, (h x x_1 * ip1 n (ann x f0) (ann x_1 f0) + h x x_1 * ip1 n (ann x f1) (ann x_1 f1)) + (h x n + h n x) * ip1 n (ann x f0) fun a => jw n a * f1 a)
  refine sum_congr rfl fun i hi => ?_
  --> i : ℕ;  hi : i ∈ range n
  --> ⊢ ∑ j ∈ range n, h i j * ip1 (n + 1) (ann i f) (ann j f) + h i n * ip1 (n + 1) (ann i f) (ann n f) + h n i * ip1 (n + 1) (ann n f) (ann i f) = ∑ x ∈ range n, (h i x * ip1 n (ann i f0) (ann x f0) + h i x * ip1 n (ann i f1) (ann x f1)) + (h i n + h n i) * ip1 n (ann i f0) fun a => jw n a * f1 a
  rw [ip1_comm _ (ann n f), (L i hi).ip1_eq F.ann_top, ip1_zero_right, add_zero, add_assoc, add_mul,
    add_left_inj]
  --> ⊢ ∑ j ∈ range n, h i j * ip1 (n + 1) (ann i f) (ann j f) = ∑ x ∈ range n, (h i x * ip1 n (ann i f0) (ann x f0) + h i x * ip1 n (ann i f1) (ann x f1))
  exact sum_congr rfl fun j hj => by rw [(L i hi).ip1_eq (L j hj), mul_add]

/-! ### Two species -/

/-- The four parts of `P`, by the occupations of orbital `n`. -/
structure Split (n : ℕ) (P P00 P01 P10 P11 : ℕ → ℕ → ℝ) : Prop where
  e00 : ∀ a, a < 2 ^ n → ∀ b, b < 2 ^ n → P a b = P00 a b
  e01 : ∀ a, a < 2 ^ n → ∀ b, b < 2 ^ n → P a (2 ^ n + b) = P01 a b
  e10 : ∀ a, a < 2 ^ n → ∀ b, b < 2 ^ n → P (2 ^ n + a) b = P10 a b
  e11 : ∀ a, a < 2 ^ n → ∀ b, b < 2 ^ n → P (2 ^ n + a) (2 ^ n + b) = P11 a b

theorem exists_split (n : ℕ) (P : ℕ → ℕ → ℝ) : ∃ P00 P01 P10 P11, Split n P P00 P01 P10 P11 :=
  ⟨_, _, _, _, fun _ _ _ _ => rfl, fun _ _ _ _ => rfl, fun _ _ _ _ => rfl, fun _ _ _ _ => rfl⟩

theorem exists_glue (n : ℕ) (P00 P01 P10 P11 : ℕ → ℕ → ℝ) : ∃ P, Split n P P00 P01 P10 P11 := by
  use fun a b => if a < 2 ^ n then if b < 2 ^ n then P00 a b else P01 a (b - 2 ^ n)
    else if b < 2 ^ n then P10 (a - 2 ^ n) b else P11 (a - 2 ^ n) (b - 2 ^ n)
  --> ⊢ Split n (fun a b => if a < 2 ^ n then if b < 2 ^ n then P00 a b else P01 a (b - 2 ^ n) else if b < 2 ^ n then P10 (a - 2 ^ n) b else P11 (a - 2 ^ n) (b - 2 ^ n)) P00 P01 P10 P11
  constructor <;> intro a ha b hb <;> simp [ha, hb]

variable {P P00 P01 P10 P11 Q Q00 Q01 Q10 Q11 : ℕ → ℕ → ℝ}

theorem Split.ip_eq (S : Split n P P00 P01 P10 P11) (T : Split n Q Q00 Q01 Q10 Q11) :
    ip (n + 1) P Q = ip n P00 Q00 + ip n P01 Q01 + ip n P10 Q10 + ip n P11 Q11 := by
  rw [← ip_congr S.e00 T.e00, ← ip_congr S.e01 T.e01, ← ip_congr S.e10 T.e10, ← ip_congr S.e11 T.e11]
  --> ⊢ ip (n + 1) P Q = ((ip n P Q + ip n (fun a b => P a (2 ^ n + b)) fun a b => Q a (2 ^ n + b)) + ip n (fun a => P (2 ^ n + a)) fun a => Q (2 ^ n + a)) + ip n (fun a b => P (2 ^ n + a) (2 ^ n + b)) fun a b => Q (2 ^ n + a) (2 ^ n + b)
  simp only [ip, sum_two_pow_succ, sum_add_distrib]
  ring

theorem Split.swap (S : Split n P P00 P01 P10 P11) :
    Split n (fun a b => P b a) (fun a b => P00 b a) (fun a b => P10 b a) (fun a b => P01 b a)
      fun a b => P11 b a :=
  ⟨fun a ha b hb => S.e00 b hb a ha, fun a ha b hb => S.e10 b hb a ha,
    fun a ha b hb => S.e01 b hb a ha, fun a ha b hb => S.e11 b hb a ha⟩

theorem Split.sum_dG (S : Split n P P00 P01 P10 P11) (h : ℕ → ℕ → ℝ) :
    ∑ a ∈ range (2 ^ (n + 1)), ip1 (n + 1) (P a) (dG (n + 1) h (P a))
      = ∑ a ∈ range (2 ^ n), (ip1 n (P00 a) (dG n h (P00 a)) + ip1 n (P01 a) (dG n h (P01 a))
          + h n n * ip1 n (P01 a) (P01 a) + crossTerm n h (P00 a) (P01 a))
        + ∑ a ∈ range (2 ^ n), (ip1 n (P10 a) (dG n h (P10 a)) + ip1 n (P11 a) (dG n h (P11 a))
          + h n n * ip1 n (P11 a) (P11 a) + crossTerm n h (P10 a) (P11 a)) := by
  rw [sum_two_pow_succ]
  --> ⊢ ∑ a ∈ range (2 ^ n), … + ∑ a ∈ range (2 ^ n), ip1 (n + 1) (P (2 ^ n + a)) (dG (n + 1) h (P (2 ^ n + a))) = …
  congr 1 <;> refine sum_congr rfl fun a ha => Split1.ip1_dG_eq ?_ h
  --> a : ℕ;  ha : a ∈ range (2 ^ n)  ⊢ Split1 n (P a) (P00 a) (P01 a)
  · exact ⟨S.e00 a (mem_range.1 ha), S.e01 a (mem_range.1 ha)⟩
  --> a : ℕ;  ha : a ∈ range (2 ^ n)  ⊢ Split1 n (P (2 ^ n + a)) (P10 a) (P11 a)
  · exact ⟨S.e10 a (mem_range.1 ha), S.e11 a (mem_range.1 ha)⟩

theorem Split.ip_Ham_eq (S : Split n P P00 P01 P10 P11) (hn : 0 < n) (h : ℕ → ℕ → ℝ) :
    ip (n + 1) P (Ham (n + 1) h P)
      = ip n P00 (Ham n h P00) + ip n P01 (Ham n h P01) + ip n P10 (Ham n h P10)
        + ip n P11 (Ham n h P11) + h n n * (ip n P01 P01 + ip n P10 P10 + 2 * ip n P11 P11)
        + ∑ a ∈ range (2 ^ n), (crossTerm n h (P00 · a) (P10 · a) + crossTerm n h (P01 · a) (P11 · a)
          + crossTerm n h (P00 a) (P01 a) + crossTerm n h (P10 a) (P11 a)) := by
  have e (a : ℕ) : (2 ^ n + a) % 2 = a % 2 := by
    have := dvd_pow_self 2 hn.ne'
    --> this : 2 ∣ 2 ^ n
    omega
  let W (P : ℕ → ℕ → ℝ) (a b : ℕ) : ℝ := (if a % 2 = 1 ∧ b % 2 = 1 then 3 else 0) * P a b
  have T : Split n (W P) (W P00) (W P01) (W P10) (W P11) := by
    constructor <;> intro a ha b hb <;>
      simp only [W, e, S.e00 a ha b hb, S.e01 a ha b hb, S.e10 a ha b hb, S.e11 a ha b hb]
  rw [ip_Ham, S.sum_dG, S.swap.sum_dG, S.ip_eq T]
  simp only [ip_Ham, sum_add_distrib, ← mul_sum]
  rw [← ip_eq_sum_up n P10 P10, ← ip_eq_sum_up n P11 P11, ← ip_eq_sum_dn n P01 P01,
    ← ip_eq_sum_dn n P11 P11]
  simp only [W]
  ring

/-- Freezing the top orbital, empty or full. -/
theorem E0_succ_le (hn : 0 < n) (h : ℕ → ℕ → ℝ) : E0 (n + 1) h ≤ E0 n h + 2 * min (h n n) 0 := by
  refine sub_le_iff_le_add.1 <| le_E0' fun Ψ => ?_
  --> Ψ : ℕ → ℕ → ℝ  ⊢ (E0 (n + 1) h - 2 * min (h n n) 0) * ip n Ψ Ψ ≤ ip n Ψ (Ham n h Ψ)
  have z0 (f : ℕ → ℝ) : crossTerm n h (fun _ => 0) f = 0 := by simp [crossTerm, ip1, ann]
  --> z0 : ∀ (f : ℕ → ℝ), crossTerm n h (fun x => 0) f = 0
  have z1 (f : ℕ → ℝ) : crossTerm n h f (fun _ => 0) = 0 := by simp [crossTerm, ip1]
  --> z1 : ∀ (f : ℕ → ℝ), (crossTerm n h f fun x => 0) = 0
  rcases min_choice (h n n) 0 with e | e
  --> e : min (h n n) 0 = h n n
  on_goal 1 => obtain ⟨P, S⟩ := exists_glue n 0 0 0 Ψ
  on_goal 2 => obtain ⟨P, S⟩ := exists_glue n Ψ 0 0 0
  --> P : ℕ → ℕ → ℝ;  S : Split n P 0 0 0 Ψ
  all_goals
    have := E0_mul_le' (n + 1) h P
    simp only [S.ip_eq S, S.ip_Ham_eq hn, ip_zero_left] at this
    simp only [Pi.zero_def, z0, z1, add_zero, sum_const_zero] at this
    rw [e]
    linarith

theorem crossTerm_eq_zero (H : ∀ i, i < n → h i n + h n i = 0) (f0 f1 : ℕ → ℝ) :
    crossTerm n h f0 f1 = 0 :=
  sum_eq_zero fun i hi => by rw [H i (mem_range.1 hi), zero_mul]

theorem E0_succ_eq (hn : 0 < n) (H : ∀ i, i < n → h i n + h n i = 0) :
    E0 (n + 1) h = E0 n h + 2 * min (h n n) 0 := by
  refine le_antisymm (E0_succ_le hn h) (le_E0' fun P => ?_)
  --> P : ℕ → ℕ → ℝ  ⊢ (E0 n h + 2 * min (h n n) 0) * ip (n + 1) P P ≤ ip (n + 1) P (Ham (n + 1) h P)
  obtain ⟨P00, P01, P10, P11, S⟩ := exists_split n P
  --> P00 P01 P10 P11 : ℕ → ℕ → ℝ;  S : Split n P P00 P01 P10 P11
  simp only [S.ip_eq S, S.ip_Ham_eq hn, crossTerm_eq_zero H, add_zero, sum_const_zero]
  --> ⊢ (E0 n h + 2 * min (h n n) 0) * (ip n P00 P00 + ip n P01 P01 + ip n P10 P10 + ip n P11 P11) ≤ ip n P00 (Ham n h P00) + ip n P01 (Ham n h P01) + ip n P10 (Ham n h P10) + ip n P11 (Ham n h P11) + h n n * (ip n P01 P01 + ip n P10 P10 + 2 * ip n P11 P11)
  have L := E0_mul_le' n h
  --> L : ∀ (Ψ : ℕ → ℕ → ℝ), E0 n h * ip n Ψ Ψ ≤ ip n Ψ (Ham n h Ψ)
  have a1 (Ψ) := mul_le_mul_of_nonneg_right (min_le_left (h n n) 0) (ip_self_nonneg n Ψ)
  --> a1 : ∀ (Ψ : ℕ → ℕ → ℝ), min (h n n) 0 * ip n Ψ Ψ ≤ h n n * ip n Ψ Ψ
  have a0 (Ψ) := mul_le_mul_of_nonneg_right (min_le_right (h n n) 0) (ip_self_nonneg n Ψ)
  --> a0 : ∀ (Ψ : ℕ → ℕ → ℝ), min (h n n) 0 * ip n Ψ Ψ ≤ 0 * ip n Ψ Ψ
  linarith [L P00, L P01, L P10, L P11, a0 P00, a0 P01, a0 P10, a1 P01, a1 P10, a1 P11]

theorem gap_succ {β : ℝ} (hn : 0 < n) (H : ∀ i, i < n → h i n + h n i = 0) (G : Gap n h β)
    (hβ : β ≤ E0 n h + |h n n|) : Gap (n + 1) h (β + 2 * min (h n n) 0) := by
  obtain ⟨Φ, G⟩ := G
  --> Φ : ℕ → ℕ → ℝ;  G : ∀ (Ψ : ℕ → ℕ → ℝ), ip n Φ Ψ = 0 → β * ip n Ψ Ψ ≤ ip n Ψ (Ham n h Ψ)
  have L (Ψ) : (β - |h n n|) * ip n Ψ Ψ ≤ ip n Ψ (Ham n h Ψ) :=
    (mul_le_mul_of_nonneg_right (by linarith) (ip_self_nonneg n Ψ)).trans (E0_mul_le' n h Ψ)
  have N (Ψ) := mul_nonneg (abs_nonneg (h n n)) (ip_self_nonneg n Ψ)
  --> N : ∀ (Ψ : ℕ → ℕ → ℝ), 0 ≤ |h n n| * ip n Ψ Ψ
  rcases le_total (h n n) 0 with s | s
  --> s : h n n ≤ 0
  on_goal 1 =>
    obtain ⟨Q, T⟩ := exists_glue n 0 0 0 Φ
    --> Q : ℕ → ℕ → ℝ;  T : Split n Q 0 0 0 Φ
    rw [min_eq_left s]
    --> ⊢ Gap (n + 1) h (β + 2 * h n n)
    rw [abs_of_nonpos s] at L N
  on_goal 2 =>
    --> s : 0 ≤ h n n
    obtain ⟨Q, T⟩ := exists_glue n Φ 0 0 0
    --> Q : ℕ → ℕ → ℝ;  T : Split n Q Φ 0 0 0
    rw [min_eq_right s]
    --> ⊢ Gap (n + 1) h (β + 2 * 0)
    rw [abs_of_nonneg s] at L N
  --> L : ∀ (Ψ : ℕ → ℕ → ℝ), (β - -h n n) * ip n Ψ Ψ ≤ ip n Ψ (Ham n h Ψ)
  --> N : ∀ (Ψ : ℕ → ℕ → ℝ), 0 ≤ -h n n * ip n Ψ Ψ
  all_goals
    refine ⟨Q, fun P hP => ?_⟩
    obtain ⟨P00, P01, P10, P11, S⟩ := exists_split n P
    simp only [T.ip_eq S, ip_zero_left, add_zero, zero_add] at hP
    simp only [S.ip_eq S, S.ip_Ham_eq hn, crossTerm_eq_zero H, add_zero, sum_const_zero]
    linarith [G _ hP, L P00, L P01, L P10, L P11, N P00, N P11]

/-- Freezing the top `k` orbitals. -/
theorem E0_le_freeze (hn : 0 < n) (h : ℕ → ℕ → ℝ) (k : ℕ) :
    E0 (n + k) h ≤ E0 n h + 2 * ∑ i ∈ range k, min (h (n + i) (n + i)) 0 := by
  induction k with
  --> ⊢ E0 (n + 0) h ≤ E0 n h + 2 * ∑ i ∈ range 0, min (h (n + i) (n + i)) 0
  | zero => simp
  | succ k ih =>
    --> ih : E0 (n + k) h ≤ E0 n h + 2 * ∑ i ∈ range k, min (h (n + i) (n + i)) 0
    --> ⊢ E0 (n + (k + 1)) h ≤ E0 n h + 2 * ∑ i ∈ range (k + 1), min (h (n + i) (n + i)) 0
    rw [sum_range_succ, ← add_assoc]
    --> ⊢ E0 (n + k + 1) h ≤ E0 n h + 2 * (∑ x ∈ range k, min (h (n + x) (n + x)) 0 + min (h (n + k) (n + k)) 0)
    linarith [E0_succ_le (n := n + k) (by omega) h]

theorem pad_low (g : ℕ → ℕ → ℝ) (ε : ℕ → ℝ) (i : ℕ) (hi : i < m) (j : ℕ) (hj : j < m) :
    pad m g ε i j = g i j := if_pos ⟨hi, hj⟩

theorem pad_diag (g : ℕ → ℕ → ℝ) (ε : ℕ → ℝ) (k : ℕ) : pad m g ε (m + k) (m + k) = ε (m + k) := by
  simp [pad]

theorem pad_off (g : ℕ → ℕ → ℝ) (ε : ℕ → ℝ) (k i : ℕ) (hi : i < m + k) :
    pad m g ε i (m + k) + pad m g ε (m + k) i = 0 := by
  simp [pad, hi.ne, hi.ne']

theorem E0_pad (hm : 0 < m) (g : ℕ → ℕ → ℝ) (ε : ℕ → ℝ) (k : ℕ) :
    E0 (m + k) (pad m g ε) = E0 m g + 2 * ∑ i ∈ range k, min (ε (m + i)) 0 := by
  induction k with
  --> ⊢ E0 (m + 0) (pad m g ε) = E0 m g + 2 * ∑ i ∈ range 0, min (ε (m + i)) 0
  | zero => simpa using E0_congr' (pad_low g ε)
  | succ k ih =>
    --> ih : E0 (m + k) (pad m g ε) = E0 m g + 2 * ∑ i ∈ range k, min (ε (m + i)) 0
    --> ⊢ E0 (m + (k + 1)) (pad m g ε) = E0 m g + 2 * ∑ i ∈ range (k + 1), min (ε (m + i)) 0
    rw [sum_range_succ, ← add_assoc, E0_succ_eq (by omega) (pad_off g ε k), ih, pad_diag]
    --> ⊢ E0 m g + 2 * ∑ i ∈ range k, min (ε (m + i)) 0 + 2 * min (ε (m + k)) 0 = E0 m g + 2 * (∑ x ∈ range k, min (ε (m + x)) 0 + min (ε (m + k)) 0)
    ring

theorem gap_pad {ε : ℕ → ℝ} {β : ℝ} (G : Gap m g β) (hm : 0 < m) (k : ℕ)
    (hε : ∀ i, i < k → β ≤ E0 m g + |ε (m + i)|) :
    Gap (m + k) (pad m g ε) (β + 2 * ∑ i ∈ range k, min (ε (m + i)) 0) := by
  induction k with
  --> hε : ∀ i < 0, β ≤ E0 m g + |ε (m + i)|
  --> ⊢ Gap (m + 0) (pad m g ε) (β + 2 * ∑ i ∈ range 0, min (ε (m + i)) 0)
  | zero => simpa using (gap_congr (pad_low g ε)).2 G
  | succ k ih =>
    --> ih : (∀ i < k, β ≤ E0 m g + |ε (m + i)|) → Gap (m + k) (pad m g ε) (β + 2 * ∑ i ∈ range k, min (ε (m + i)) 0)
    --> hε : ∀ i < k + 1, β ≤ E0 m g + |ε (m + i)|
    --> ⊢ Gap (m + (k + 1)) (pad m g ε) (β + 2 * ∑ i ∈ range (k + 1), min (ε (m + i)) 0)
    have := gap_succ (by omega) (pad_off g ε k) (ih fun i hi => hε i (by omega))
      (by rw [E0_pad hm, pad_diag]; /-> ⊢ β + 2 * ∑ i ∈ range k, min (ε (m + i)) 0 ≤ E0 m g + 2 * ∑ i ∈ range k, min (ε (m + i)) 0 + |ε (m + k)| -/ linarith [hε k k.lt_succ_self])
    --> this : Gap (m + k + 1) (pad m g ε) (β + 2 * ∑ i ∈ range k, min (ε (m + i)) 0 + 2 * min (pad m g ε (m + k) (m + k)) 0)
    rwa [pad_diag, add_assoc β, ← mul_add, ← sum_range_succ fun i => min (ε (m + i)) 0] at this

end

end AIM.Fock

end

section -- AIM.Fock.Compare



/-! Invariance under a change of orbitals, bounds for free fermions, and the comparison theorem. -/

namespace AIM.Fock

open Finset

set_option maxSynthPendingDepth 3

noncomputable section

variable {n m : ℕ} {h g B J Y : ℕ → ℕ → ℝ}

/-! ### Free fermions -/

/-- Cholesky's induction. The functional calculus would add a tenth to what the kernels replay. -/
theorem exists_factor (hB : IsSym n B) (B0 : PSD n B) :
    ∃ S : ℕ → ℕ → ℝ, ∀ i, i < n → ∀ j, j < n → B i j = ∑ k ∈ range n, S k i * S k j := by
  induction n generalizing B with
  --> hB : IsSym 0 B;  B0 : PSD 0 B  ⊢ ∃ S, ∀ i < 0, ∀ j < 0, B i j = ∑ k ∈ range 0, S k i * S k j
  | zero => exact ⟨0, by simp⟩
  | succ n ih =>
    --> ih : ∀ {B : ℕ → ℕ → ℝ}, IsSym n B → PSD n B → ∃ S, ∀ i < n, ∀ j < n, B i j = ∑ k ∈ range n, S k i * S k j
    --> hB : IsSym (n + 1) B;  B0 : PSD (n + 1) B
    --> ⊢ ∃ S, ∀ i < n + 1, ∀ j < n + 1, B i j = ∑ k ∈ range (n + 1), S k i * S k j
    have row (i) (hi : i ∈ range n) : B n i = B i n := hB n (by omega) i (by have := mem_range.1 hi; /-> i : ℕ;  hi : i ∈ range n;  this : i < n  ⊢ i < n + 1 -/ omega)
    have quad (x : ℕ → ℝ) (t : ℝ) : 0 ≤ B n n * (t * t) + 2 * (∑ i ∈ range n, x i * B i n) * t
        + ∑ i ∈ range n, ∑ j ∈ range n, x i * B i j * x j := by
      have h := B0 (Function.update x n t)
      have e (i) (hi : i ∈ range n) : Function.update x n t i = x i :=
        Function.update_of_ne (mem_range.1 hi).ne _ _
      simp +contextual only [sum_range_succ, sum_add_distrib, e, row, Function.update_self,
        mul_assoc t, ← mul_sum, ← sum_mul, mul_comm (B _ n) (x _)] at h
      linarith
    have q0 (x) := quad x 0
    --> q0 : ∀ (x : ℕ → ℝ), 0 ≤ B n n * (0 * 0) + (2 * ∑ i ∈ range n, x i * B i n) * 0 + ∑ i ∈ range n, ∑ j ∈ range n, x i * B i j * x j
    have cs (x) := discrim_le_zero (quad x)
    --> cs : ∀ (x : ℕ → ℝ), discrim (B n n) (2 * ∑ i ∈ range n, x i * B i n) (∑ i ∈ range n, ∑ j ∈ range n, x i * B i j * x j) ≤ 0
    have d0 : 0 ≤ B n n := by simpa using quad 0 1
    have cancel (i) (hi : i < n) : B i n * B n n / B n n = B i n :=
      mul_div_cancel_of_imp fun h => by simpa [discrim, h, hi] using cs fun j => if j = i then 1 else 0
    obtain ⟨S, hS⟩ := ih (B := fun i j => B i j - B i n * B j n / B n n)
      (fun i hi j hj => by simp only [hB i (by omega) j (by omega), mul_comm]) fun x => by
        --> x : ℕ → ℝ
        have e (i j) : x i * (B i j - B i n * B j n / B n n) * x j
            = x i * B i j * x j - x i * B i n * (x j * B j n) / B n n := by ring
        simp only [e, sum_sub_distrib, ← sum_div, ← sum_mul_sum, sub_nonneg]
        --> ⊢ ((∑ i ∈ range n, x i * B i n) * ∑ i ∈ range n, x i * B i n) / B n n ≤ ∑ x_1 ∈ range n, ∑ x_2 ∈ range n, x x_1 * B x_1 x_2 * x x_2
        exact div_le_of_le_mul₀ d0 (by linarith [q0 x]) (by have := cs x; rw [discrim] at this; /-> this : (2 * ∑ i ∈ range n, x i * B i n) ^ 2 - 4 * B n n * ∑ i ∈ range n, ∑ j ∈ range n, x i * B i j * x j ≤ 0  ⊢ (∑ i ∈ range n, x i * B i n) * ∑ i ∈ range n, x i * B i n ≤ (∑ x_1 ∈ range n, …) * B n n -/ linarith)
    --> S : ℕ → ℕ → ℝ;  hS : ∀ i < n, ∀ j < n, B i j - B i n * B j n / B n n = ∑ k ∈ range n, S k i * S k j
    refine ⟨fun k i => if k < n then (if i < n then S k i else 0) else B i n / √(B n n),
      fun i hi j hj => ?_⟩
    --> i : ℕ;  hi : i < n + 1;  j : ℕ;  hj : j < n + 1
    --> ⊢ B i j = ∑ k ∈ range (n + 1), (fun k i => if k < n then if i < n then S k i else 0 else B i n / √(B n n)) k i * (fun k i => if k < n then if i < n then S k i else 0 else B i n / √(B n n)) k j
    have lt (k) (hk : k ∈ range n) : (k < n) = True := eq_true (mem_range.1 hk)
    simp +contextual only [sum_range_succ, lt, lt_irrefl, if_true, if_false, div_mul_div_comm,
      Real.mul_self_sqrt d0]
    --> ⊢ B i j = (∑ x ∈ range n, (if i < n then S x i else 0) * if j < n then S x j else 0) + B i n * B j n / B n n
    rcases Nat.lt_succ_iff_lt_or_eq.1 hi with hi | hi <;> rcases Nat.lt_succ_iff_lt_or_eq.1 hj with hj | hj
    --> hi : i < n;  hj : j < n
    · simp [hi, hj, ← hS]
    --> hi : i < n;  hj : j = n
    · simp [hi, hj, cancel]
    --> hi : i = n;  hj : j < n
    · simp [hi, hj, row, mul_comm (B n n), cancel]
    --> hi : i = n;  hj : j = n
    · simp [hi, hj]

theorem ip1_dG_gram (n m : ℕ) (S : ℕ → ℕ → ℝ) (f : ℕ → ℝ) :
    ip1 n f (dG n (fun i j => ∑ k ∈ range m, S k i * S k j) f)
      = ∑ k ∈ range m, ip1 n (annV n (S k) f) (annV n (S k) f) := by
  have e : dGL n (fun i j => ∑ k ∈ range m, S k i * S k j)
      = ∑ k ∈ range m, creV n (S k) * annV n (S k) := by
    simp only [creV, annV, comb_mul_comb, dGL, sum_smul]
    --> ⊢ ∑ x ∈ range n, ∑ x_1 ∈ range n, ∑ i ∈ range m, (S i x * S i x_1) • (creL x * annL x_1) = ∑ k ∈ range m, ∑ i ∈ range n, ∑ j ∈ range n, (S k i * S k j) • (creL i * annL j)
    rw [sum_comm (s := range m)]
    --> ⊢ … = ∑ y ∈ range n, ∑ x ∈ range m, ∑ j ∈ range n, (S x y * S x j) • (creL y * annL j)
    exact sum_congr rfl fun i _ => sum_comm
  simp only [← dGL_apply, e, LinearMap.sum_apply, ip1_sum_right, adj_annV n _ n le_rfl,
    Module.End.mul_apply]

theorem ip1_annV_le (v f : ℕ → ℝ) : ip1 n (annV n v f) (annV n v f) ≤ dotV n v v * ip1 n f f := by
  rw [adj_annV n v n le_rfl, ← Module.End.mul_apply, eq_sub_of_add_eq' (eq_sub_iff_add_eq.1
    (annV_creV n v v)), LinearMap.sub_apply, ip1_sub_right, LinearMap.smul_apply, ip1_smul_right,
    Module.End.mul_apply, ← (adj_annV n v).symm n le_rfl]
  --> ⊢ dotV n v v * ip1 n f (1 f) - ip1 n ((creV n v) f) ((creV n v) f) ≤ dotV n v v * ip1 n f f
  exact sub_le_self _ (ip1_self_nonneg _ _)

theorem dG_nonneg (hB : IsSym n B) (B0 : PSD n B) (f : ℕ → ℝ) : 0 ≤ ip1 n f (dG n B f) := by
  obtain ⟨S, hS⟩ := exists_factor hB B0
  --> S : ℕ → ℕ → ℝ;  hS : ∀ i < n, ∀ j < n, B i j = ∑ k ∈ range n, S k i * S k j
  rw [dG_congr_mat hS, ip1_dG_gram]
  --> ⊢ 0 ≤ ∑ k ∈ range n, ip1 n ((annV n (S k)) f) ((annV n (S k)) f)
  exact sum_nonneg fun _ _ => ip1_self_nonneg _ _

theorem dG_le_trace (hB : IsSym n B) (B0 : PSD n B) (f : ℕ → ℝ) :
    ip1 n f (dG n B f) ≤ (∑ i ∈ range n, B i i) * ip1 n f f := by
  obtain ⟨S, hS⟩ := exists_factor hB B0
  --> S : ℕ → ℕ → ℝ;  hS : ∀ i < n, ∀ j < n, B i j = ∑ k ∈ range n, S k i * S k j
  rw [dG_congr_mat hS, ip1_dG_gram, sum_congr rfl fun i hi => hS i (mem_range.1 hi) i (mem_range.1 hi),
    sum_comm, sum_mul]
  --> ⊢ ∑ k ∈ range n, ip1 n ((annV n (S k)) f) ((annV n (S k)) f) ≤ ∑ i ∈ range n, (∑ x ∈ range n, S i x * S i x) * ip1 n f f
  exact sum_le_sum fun k _ => ip1_annV_le (S k) f

theorem dG_lower' (hh : IsSym n h) (hB : IsSym n B) (B0 : PSD n B)
    (B1 : PSD n fun i j => h i j + B i j) (f : ℕ → ℝ) :
    -(∑ i ∈ range n, B i i) * ip1 n f f ≤ ip1 n f (dG n h f) := by
  have := dG_nonneg (fun i hi j hj => by rw [hh i hi j hj, hB i hi j hj]) B1 f
  --> this : 0 ≤ ip1 n f (dG n (fun i j => h i j + B i j) f)
  rw [dG_add_mat, ip1_add_right] at this
  --> this : 0 ≤ ip1 n f (dG n h f) + ip1 n f (dG n B f)
  linarith [dG_le_trace hB B0 f]

theorem ip_Ham_le_of_psd (hh : IsSym n h) (hg : IsSym n g) (hB : IsSym n B) (B0 : PSD n B)
    (B1 : PSD n fun i j => h i j - g i j + B i j) (Ψ : ℕ → ℕ → ℝ) :
    ip n Ψ (Ham n g Ψ) ≤ ip n Ψ (Ham n h Ψ) + 2 * (∑ i ∈ range n, B i i) * ip n Ψ Ψ := by
  refine ip_Ham_le (fun f => ?_) Ψ
  --> f : ℕ → ℝ  ⊢ ip1 n f (dG n g f) ≤ ip1 n f (dG n h f) + (∑ i ∈ range n, B i i) * ip1 n f f
  have := dG_lower' (h := fun i j => h i j - g i j)
    (fun i hi j hj => by simp only [hh i hi j hj, hg i hi j hj]) hB B0 B1 f
  --> this : (-∑ i ∈ range n, B i i) * ip1 n f f ≤ ip1 n f (dG n (fun i j => h i j - g i j) f)
  rw [dG_sub_mat, ip1_sub_right] at this
  --> this : (-∑ i ∈ range n, B i i) * ip1 n f f ≤ ip1 n f (dG n h f) - ip1 n f (dG n g f)
  linarith

/-! ### A change of orbitals -/

/-- An isometry of orbitals that fixes the impurity is implemented on both species. -/
theorem exists_unitary (hm : 0 < m) (hmn : m ≤ n) (J0 : ∀ i, i < n → J i 0 = if i = 0 then 1 else 0)
    (J1 : ∀ k, k < m → ∀ l, l < m → ∑ i ∈ range n, J i k * J i l = if k = l then 1 else 0) :
    ∃ U : Op2, Function.Surjective U ∧ (∀ Φ Ψ, ip n (U Φ) (U Ψ) = ip n Φ Ψ) ∧
      ∀ g Ψ, Ham n (sandwich m J g) (U Ψ) = U (Ham m g Ψ) := by
  obtain ⟨Γ, Γ', H⟩ := exists_gamma hmn J1
  --> Γ Γ' : Op;  H : IsGamma n m J Γ Γ'
  have A := H.orth.adj
  --> A : Adj n Γ Γ'
  have hu {X Y : Op} (e : X * Y = 1) (Ψ) : onUp X (onUp Y Ψ) = Ψ := congr(onUp $e Ψ)
  have hd {X Y : Op} (e : X * Y = 1) (Ψ) : onDn X (onDn Y Ψ) = Ψ := congr(onDn $e Ψ)
  refine ⟨onUp Γ * onDn Γ, fun Ψ => ⟨onDn Γ' (onUp Γ' Ψ), ?_⟩, fun Φ Ψ => ?_, fun g Ψ => ?_⟩
  --> Ψ : ℕ → ℕ → ℝ  ⊢ (onUp Γ * onDn Γ) ((onDn Γ') ((onUp Γ') Ψ)) = Ψ
  · rw [Module.End.mul_apply, hd H.orth.mul_inv, hu H.orth.mul_inv]
  --> Φ Ψ : ℕ → ℕ → ℝ  ⊢ ip n ((onUp Γ * onDn Γ) Φ) ((onUp Γ * onDn Γ) Ψ) = ip n Φ Ψ
  · rw [Module.End.mul_apply, Module.End.mul_apply, A.ip_up, hu H.orth.inv_mul, A.ip_dn,
      hd H.orth.inv_mul]
  --> g Ψ : ℕ → ℕ → ℝ  ⊢ Ham n (sandwich m J g) ((onUp Γ * onDn Γ) Ψ) = (onUp Γ * onDn Γ) (Ham m g Ψ)
  have su {X X' Y : Op} (a : Adj m X X') (e : Γ * X = Y * Γ) :
      SemiconjBy (onUp Γ * onDn Γ) (onUp X) (onUp Y) :=
    SemiconjBy.mul_left (y := onUp X) (congr_arg onUp e) (a.up_dn Γ).symm
  have sd {X Y : Op} (e : Γ * X = Y * Γ) : SemiconjBy (onUp Γ * onDn Γ) (onDn X) (onDn Y) :=
    SemiconjBy.mul_left (A.up_dn Y) (congr_arg onDn e)
  have e0 := H.hop_eq hm hm
  --> e0 : Γ * (creL 0 * annL 0) = ((creV n fun x => J x 0) * annV n fun x => J x 0) * Γ
  rw [creV_congr (v := unitV 0) J0, annV_congr (v := unitV 0) J0, creV_unitV (by omega),
    annV_unitV (by omega)] at e0
  --> e0 : Γ * (creL 0 * annL 0) = creL 0 * annL 0 * Γ
  have := ((su (adj_dGL m g) (H.dGL_eq g)).add_right (sd (H.dGL_eq g))).add_right
    (((su ((adj_annL hm).symm.mul (adj_annL hm)) e0).mul_right (sd e0)).smul_right (3 : ℝ))
  --> this : SemiconjBy (onUp Γ * onDn Γ) (onUp (dGL m g) + onDn (dGL m g) + 3 • (onUp (creL 0 * annL 0) * onDn (creL 0 * annL 0))) (onUp (dGL n (sandwich m J g)) + onDn (dGL n (sandwich m J g)) + 3 • (onUp (creL 0 * annL 0) * onDn (creL 0 * annL 0)))
  rw [← HamL_apply, ← HamL_apply]
  --> ⊢ (HamL n (sandwich m J g)) ((onUp Γ * onDn Γ) Ψ) = (onUp Γ * onDn Γ) ((HamL m g) Ψ)
  exact LinearMap.congr_fun this.eq.symm Ψ

theorem Ham_pad_zero (hmn : m ≤ n) (g : ℕ → ℕ → ℝ) : Ham n (pad m g 0) = Ham m g := by
  have e : dG n (pad m g 0) = dG m g := by
    funext f a
    --> f : ℕ → ℝ;  a : ℕ  ⊢ dG n (pad m g 0) f a = dG m g f a
    simp only [dG, ← sum_product']
    --> ⊢ ∑ x ∈ range n ×ˢ range n, pad m g 0 x.1 x.2 * cre x.1 (ann x.2 f) a = ∑ x ∈ range m ×ˢ range m, g x.1 x.2 * cre x.1 (ann x.2 f) a
    refine (sum_subset_zero_on_sdiff (by gcongr) (fun p hp => ?_) fun p hp => ?_).symm
    --> p : ℕ × ℕ;  hp : p ∈ range n ×ˢ range n \ range m ×ˢ range m
    --> ⊢ pad m g 0 p.1 p.2 * cre p.1 (ann p.2 f) a = 0
    · simp only [mem_sdiff, mem_product, mem_range] at hp
      --> hp : (p.1 < n ∧ p.2 < n) ∧ ¬(p.1 < m ∧ p.2 < m)
      simp [pad, hp.2]
    --> p : ℕ × ℕ;  hp : p ∈ range m ×ˢ range m
    --> ⊢ g p.1 p.2 * cre p.1 (ann p.2 f) a = pad m g 0 p.1 p.2 * cre p.1 (ann p.2 f) a
    · simp only [mem_product, mem_range] at hp
      --> hp : p.1 < m ∧ p.2 < m
      rw [pad, if_pos hp]
  unfold Ham
  --> ⊢ (fun Ψ a b => dG n (pad m g 0) (fun a' => Ψ a' b) a + dG n (pad m g 0) (Ψ a) b + (if a % 2 = 1 ∧ b % 2 = 1 then 3 else 0) * Ψ a b) = fun Ψ a b => dG m g (fun a' => Ψ a' b) a + dG m g (Ψ a) b + (if a % 2 = 1 ∧ b % 2 = 1 then 3 else 0) * Ψ a b
  rw [e]

theorem E0_sandwich (hm : 0 < m) (hmn : m ≤ n) (J0 : ∀ i, i < n → J i 0 = if i = 0 then 1 else 0)
    (J1 : ∀ k, k < m → ∀ l, l < m → ∑ i ∈ range n, J i k * J i l = if k = l then 1 else 0)
    (g : ℕ → ℕ → ℝ) : E0 n (sandwich m J g) = E0 m g := by
  obtain ⟨U, U0, U1, U2⟩ := exists_unitary hm hmn J0 J1
  --> U : Op2;  U0 : Function.Surjective ⇑U;  U1 : ∀ (Φ Ψ : ℕ → ℕ → ℝ), ip n (U Φ) (U Ψ) = ip n Φ Ψ
  --> U2 : ∀ (g Ψ : ℕ → ℕ → ℝ), Ham n (sandwich m J g) (U Ψ) = U (Ham m g Ψ)
  have e : E0 n (pad m g 0) = E0 m g := by simpa [hmn] using E0_pad hm g 0 (n - m)
  rw [← e]
  --> ⊢ E0 n (sandwich m J g) = E0 n (pad m g 0)
  refine le_antisymm (le_E0' fun Ψ => ?_) (le_E0' (U0.forall.2 fun Ψ => ?_))
  --> Ψ : ℕ → ℕ → ℝ  ⊢ E0 n (sandwich m J g) * ip n Ψ Ψ ≤ ip n Ψ (Ham n (pad m g 0) Ψ)
  · simpa only [U1, U2, Ham_pad_zero hmn] using E0_mul_le' n (sandwich m J g) (U Ψ)
  --> Ψ : ℕ → ℕ → ℝ  ⊢ E0 n (pad m g 0) * ip n (U Ψ) (U Ψ) ≤ ip n (U Ψ) (Ham n (sandwich m J g) (U Ψ))
  · simpa only [U1, U2, Ham_pad_zero hmn] using E0_mul_le' n (pad m g 0) Ψ

theorem gap_sandwich (hn : 0 < n) (J0 : ∀ i, i < n → J i 0 = if i = 0 then 1 else 0)
    (J1 : ∀ k, k < n → ∀ l, l < n → ∑ i ∈ range n, J i k * J i l = if k = l then 1 else 0)
    (g : ℕ → ℕ → ℝ) (β : ℝ) : Gap n (sandwich n J g) β ↔ Gap n g β := by
  obtain ⟨U, U0, U1, U2⟩ := exists_unitary hn le_rfl J0 J1
  --> U : Op2;  U0 : Function.Surjective ⇑U;  U1 : ∀ (Φ Ψ : ℕ → ℕ → ℝ), ip n (U Φ) (U Ψ) = ip n Φ Ψ
  --> U2 : ∀ (g Ψ : ℕ → ℕ → ℝ), Ham n (sandwich n J g) (U Ψ) = U (Ham n g Ψ)
  exact U0.exists.trans (exists_congr fun Φ => U0.forall.trans (by simp only [U1, U2]))

theorem isSym_sandwich (hg : IsSym m g) (n : ℕ) (J : ℕ → ℕ → ℝ) : IsSym n (sandwich m J g) := by
  intro i _ j _
  --> i : ℕ;  a✝¹ : i < n;  j : ℕ;  a✝ : j < n  ⊢ sandwich m J g i j = sandwich m J g j i
  simp only [sandwich, mul_sum]
  --> ⊢ ∑ x ∈ range m, ∑ i_1 ∈ range m, J i x * (g x i_1 * J j i_1) = ∑ x ∈ range m, ∑ i_1 ∈ range m, J j x * (g x i_1 * J i i_1)
  rw [sum_comm]
  --> ⊢ ∑ y ∈ range m, ∑ x ∈ range m, J i x * (g x y * J j y) = …
  refine sum_congr rfl fun k hk => sum_congr rfl fun l hl => ?_
  --> k : ℕ;  hk : k ∈ range m;  l : ℕ;  hl : l ∈ range m
  --> ⊢ J i l * (g l k * J j k) = J j k * (g k l * J i l)
  rw [hg k (mem_range.1 hk) l (mem_range.1 hl)]
  --> ⊢ J i l * (g l k * J j k) = J j k * (g l k * J i l)
  ring

/-! ### The comparison theorem -/

theorem E0_le_channel (hn : 0 < n) (hm : 0 < m) (hY : IsSym m Y)
    (J0 : ∀ i, i < n → J i 0 = if i = 0 then 1 else 0) (Y0 : PSD m Y)
    (Y1 : PSD m fun k l => (if k = l then 1 else 0) - (∑ i ∈ range n, J i k * J i l) - Y k l)
    (g : ℕ → ℕ → ℝ) :
    E0 m g ≤ E0 n (sandwich m J g) + 2 * ∑ k ∈ range m, ∑ l ∈ range m, g k l * Y k l := by
  obtain ⟨S, hS⟩ := exists_factor hY Y0
  --> S : ℕ → ℕ → ℝ;  hS : ∀ i < m, ∀ j < m, Y i j = ∑ k ∈ range m, S k i * S k j
  obtain ⟨T, hT⟩ := exists_factor
    (fun k hk l hl => by simp only [hY k hk l hl, mul_comm (J _ k) (J _ l), eq_comm (a := k) (b := l)]) Y1
  --> T : ℕ → ℕ → ℝ
  --> hT : ∀ i < m, ∀ j < m, (if i = j then 1 else 0) - ∑ i_1 ∈ range n, J i_1 i * J i_1 j - Y i j = ∑ k ∈ range m, T k i * T k j
  obtain ⟨K, KJ, KS, KT⟩ : ∃ K : ℕ → ℕ → ℝ, (∀ i ∈ range n, K i = J i) ∧
      (∀ i ∈ range m, K (n + i) = S i) ∧ ∀ i, K (n + m + i) = T i :=
    ⟨fun i => if i < n then J i else if i < n + m then S (i - n) else T (i - n - m),
      fun i hi => if_pos (mem_range.1 hi), fun i hi => by simp [mem_range.1 hi],
      fun i => by simp [add_assoc]⟩
  have K1 (k : ℕ) (hk : k < m) (l : ℕ) (hl : l < m) :
      ∑ i ∈ range (n + m + m), K i k * K i l = if k = l then 1 else 0 := by
    simp +contextual only [sum_range_add, KJ, KS, KT]
    --> ⊢ ∑ x ∈ range n, J x k * J x l + ∑ x ∈ range m, S x k * S x l + ∑ x ∈ range m, T x k * T x l = if k = l then 1 else 0
    rw [← hS k hk l hl, ← hT k hk l hl]
    --> ⊢ ∑ x ∈ range n, J x k * J x l + Y k l + ((if k = l then 1 else 0) - ∑ i ∈ range n, J i k * J i l - Y k l) = if k = l then 1 else 0
    ring
  have K0 (i : ℕ) (hi : i < n + m + m) : K i 0 = if i = 0 then 1 else 0 := by
    have e : K 0 0 = 1 := by rw [KJ 0 (mem_range.2 hn), J0 0 hn, if_pos rfl]
    split_ifs with h0
    --> h0 : i = 0  ⊢ K i 0 = 1
    · rw [h0, e]
    --> h0 : ¬i = 0  ⊢ K i 0 = 0
    have := add_le_sum (s := range (n + m + m)) (fun i _ => mul_self_nonneg (K i 0))
      (mem_range.2 hi) (mem_range.2 (by omega)) h0
    --> this : K i 0 * K i 0 + K 0 0 * K 0 0 ≤ ∑ k ∈ range (n + m + m), K k 0 * K k 0
    rw [K1 0 hm 0 hm, e, if_pos rfl] at this
    --> this : K i 0 * K i 0 + 1 * 1 ≤ 1
    exact mul_self_eq_zero.1 (le_antisymm (by linarith) (mul_self_nonneg _))
  have h1 := E0_le_freeze (n := n + m) (by omega) (sandwich m K g) m
  --> h1 : E0 (n + m + m) (sandwich m K g) ≤ E0 (n + m) (sandwich m K g) + 2 * ∑ i ∈ range m, min (sandwich m K g (n + m + i) (n + m + i)) 0
  have h2 := E0_le_freeze hn (sandwich m K g) m
  --> h2 : E0 (n + m) (sandwich m K g) ≤ E0 n (sandwich m K g) + 2 * ∑ i ∈ range m, min (sandwich m K g (n + i) (n + i)) 0
  have h3 : E0 n (sandwich m K g) = E0 n (sandwich m J g) := E0_congr' fun i hi j hj => by
    --> i : ℕ;  hi : i < n;  j : ℕ;  hj : j < n  ⊢ sandwich m K g i j = sandwich m J g i j
    simp only [sandwich, KJ i (mem_range.2 hi), KJ j (mem_range.2 hj)]
  have h4 : ∑ i ∈ range m, min (sandwich m K g (n + m + i) (n + m + i)) 0 ≤ 0 :=
    sum_nonpos fun _ _ => min_le_right _ _
  have h5 : ∑ i ∈ range m, min (sandwich m K g (n + i) (n + i)) 0
      ≤ ∑ k ∈ range m, ∑ l ∈ range m, g k l * Y k l := by
    refine (sum_le_sum fun _ _ => min_le_left _ _).trans_eq (sum_comm.trans ?_)
    --> ⊢ ∑ y ∈ range m, ∑ x ∈ range m, K (n + x) y * ∑ l ∈ range m, g y l * K (n + x) l = …
    refine sum_congr rfl fun k hk => ?_
    --> k : ℕ;  hk : k ∈ range m
    --> ⊢ ∑ x ∈ range m, K (n + x) k * ∑ l ∈ range m, g k l * K (n + x) l = ∑ l ∈ range m, g k l * Y k l
    simp only [mul_sum]
    --> ⊢ ∑ x ∈ range m, ∑ i ∈ range m, K (n + x) k * (g k i * K (n + x) i) = ∑ l ∈ range m, g k l * Y k l
    refine sum_comm.trans (sum_congr rfl fun l hl => ?_)
    --> l : ℕ;  hl : l ∈ range m  ⊢ ∑ x ∈ range m, K (n + x) k * (g k l * K (n + x) l) = g k l * Y k l
    rw [hS k (mem_range.1 hk) l (mem_range.1 hl), mul_sum]
    --> ⊢ ∑ x ∈ range m, K (n + x) k * (g k l * K (n + x) l) = ∑ i ∈ range m, g k l * (S i k * S i l)
    exact sum_congr rfl fun i hi => by rw [KS i hi, mul_left_comm]
  linarith [E0_sandwich hm (by omega) K0 K1 g]

end

end AIM.Fock

end

section -- AIM.Fock.Wire


/-! The problem's Hamiltonian is that of the model `wire V`, after moving all the up-spin
operators in front of the down-spin ones. -/

namespace AIM.Fock

open Finset

noncomputable section

variable {L n : ℕ}

def encode (L a b : ℕ) : Finset Problem.Mode :=
  (Problem.modes L).filter fun p => (if p.2 = 0 then a else b).testBit p.1

theorem mem_encode {a b i : ℕ} {s : Fin 2} :
    (i, s) ∈ encode L a b ↔ i < L + 1 ∧ (if s = 0 then a else b).testBit i := by
  simp only [encode, Problem.modes, mem_filter, mem_product, mem_range, mem_univ, and_true]

def decode (L : ℕ) (S : Finset Problem.Mode) (s : Fin 2) : ℕ :=
  Nat.ofBits fun i : Fin (L + 1) => (i.1, s) ∈ S

theorem decode_encode {a b : ℕ} (ha : a < 2 ^ (L + 1)) (hb : b < 2 ^ (L + 1)) (s : Fin 2) :
    decode L (encode L a b) s = if s = 0 then a else b := by
  simp only [decode, mem_encode, Fin.is_lt, true_and, Bool.decide_eq_true, Nat.ofBits_testBit]
  --> ⊢ (if s = 0 then a else b) % 2 ^ (L + 1) = if s = 0 then a else b
  split_ifs <;> exact Nat.mod_eq_of_lt ‹_›

theorem encode_decode {S : Finset Problem.Mode} (hS : S ⊆ Problem.modes L) :
    encode L (decode L S 0) (decode L S 1) = S := by
  ext ⟨i, s⟩
  --> i : ℕ;  s : Fin 2  ⊢ (i, s) ∈ encode L (decode L S 0) (decode L S 1) ↔ (i, s) ∈ S
  have e : (if s = 0 then decode L S 0 else decode L S 1) = decode L S s := by fin_cases s <;> rfl
  rw [mem_encode, e]
  --> ⊢ i < L + 1 ∧ (decode L S s).testBit i = true ↔ (i, s) ∈ S
  by_cases hi : i < L + 1
  --> hi : i < L + 1
  · simp only [decode, Nat.testBit_ofBits_lt _ _ hi, hi, true_and, decide_eq_true_eq]
  --> hi : ¬i < L + 1
  · exact iff_of_false (fun H => hi H.1) fun H => hi (mem_range.1 (mem_product.1 (hS H)).1)

theorem sum_powerset_modes (F : Finset Problem.Mode → ℝ) : ∑ S ∈ (Problem.modes L).powerset, F S
    = ∑ a ∈ range (2 ^ (L + 1)), ∑ b ∈ range (2 ^ (L + 1)), F (encode L a b) := by
  rw [← sum_product']
  --> ⊢ ∑ S ∈ (Problem.modes L).powerset, F S = ∑ x ∈ range (2 ^ (L + 1)) ×ˢ range (2 ^ (L + 1)), F (encode L x.1 x.2)
  refine (sum_nbij' (fun p : ℕ × ℕ => encode L p.1 p.2) (fun S => (decode L S 0, decode L S 1))
    (fun _ _ => mem_powerset.2 (filter_subset _ _)) (fun S _ => ?_) (fun p hp => ?_)
    (fun S hS => encode_decode (mem_powerset.1 hS)) fun _ _ => rfl).symm
  --> S : Finset Problem.Mode;  x✝ : S ∈ (Problem.modes L).powerset
  --> ⊢ (decode L S 0, decode L S 1) ∈ range (2 ^ (L + 1)) ×ˢ range (2 ^ (L + 1))
  · simp only [mem_product, mem_range, decode, Nat.ofBits_lt_two_pow, and_self]
  --> p : ℕ × ℕ;  hp : p ∈ range (2 ^ (L + 1)) ×ˢ range (2 ^ (L + 1))
  --> ⊢ (decode L (encode L p.1 p.2) 0, decode L (encode L p.1 p.2) 1) = p
  · simp only [mem_product, mem_range] at hp
    --> hp : p.1 < 2 ^ (L + 1) ∧ p.2 < 2 ^ (L + 1)
    simp [decode_encode hp.1 hp.2]

theorem jw_eq_prod {i : ℕ} (hi : i ≤ n) (a : ℕ) :
    jw i a = ∏ k ∈ range n, if k < i then if a.testBit k then -1 else 1 else 1 := by
  rw [← prod_filter, jw]
  --> ⊢ (∏ k ∈ range i, …) = ∏ a_1 ∈ range n with a_1 < i, if a.testBit a_1 = true then -1 else 1
  exact prod_congr (by ext k; simp only [mem_filter, mem_range]; omega) fun _ _ => rfl

theorem sign_encode {i : ℕ} (hi : i < L + 1) (s : Fin 2) (a b : ℕ) :
    (-1 : ℝ) ^ ((encode L a b).filter fun p => Problem.rank p < Problem.rank (i, s)).card
      = jw (i + s) a * jw i b := by
  rw [jw_eq_prod (n := L + 1) (by omega), jw_eq_prod hi.le, ← prod_mul_distrib, ← prod_const, encode,
    filter_comm, prod_filter, prod_filter, Problem.modes, prod_product]
  --> ⊢ (∏ x ∈ range (L + 1), ∏ y, if Problem.rank (x, y) < Problem.rank (i, s) then if (if (x, y).2 = 0 then a else b).testBit (x, y).1 = true then -1 else 1 else 1) = ∏ x ∈ range (L + 1), (if x < i + ↑s then if a.testBit x = true then -1 else 1 else 1) * if x < i then if b.testBit x = true then -1 else 1 else 1
  refine prod_congr rfl fun k _ => ?_
  --> k : ℕ;  x✝ : k ∈ range (L + 1)
  --> ⊢ (∏ y, if Problem.rank (k, y) < Problem.rank (i, s) then if (if (k, y).2 = 0 then a else b).testBit (k, y).1 = true then -1 else 1 else 1) = (if k < i + ↑s then if a.testBit k = true then -1 else 1 else 1) * if k < i then if b.testBit k = true then -1 else 1 else 1
  have e0 : Problem.rank (k, 0) < Problem.rank (i, s) ↔ k < i + s := by
    simp only [Problem.rank, Fin.val_zero]; /-> ⊢ 2 * k + 0 < 2 * i + ↑s ↔ k < i + ↑s -/ omega
  have e1 : Problem.rank (k, 1) < Problem.rank (i, s) ↔ k < i := by
    simp only [Problem.rank, Fin.val_one]; /-> ⊢ 2 * k + 1 < 2 * i + ↑s ↔ k < i -/ omega
  simp only [Fin.prod_univ_two, e0, e1, if_true, one_ne_zero, if_false]

def reorder (n a b : ℕ) : ℝ := ∏ i ∈ range n, if a.testBit i then jw i b else 1

theorem reorder_mul_self (n a b : ℕ) : reorder n a b * reorder n a b = 1 := by
  rw [reorder, ← prod_mul_distrib]
  --> ⊢ (∏ x ∈ range n, (if a.testBit x = true then jw x b else 1) * if a.testBit x = true then jw x b else 1) = 1
  exact prod_eq_one fun k _ => by split_ifs <;> simp [jw_mul_self]

theorem reorder_up {i : ℕ} (hi : i < n) (a b : ℕ) :
    reorder n (a ^^^ 2 ^ i) b = reorder n a b * jw i b := by
  rw [← prod_ite_eq_of_mem (range n) i (jw · b) (mem_range.2 hi), reorder, reorder, ← prod_mul_distrib]
  --> ⊢ (∏ i_1 ∈ range n, if (a ^^^ 2 ^ i).testBit i_1 = true then jw i_1 b else 1) = ∏ x ∈ range n, (if a.testBit x = true then jw x b else 1) * if i = x then jw x b else 1
  refine prod_congr rfl fun k _ => ?_
  --> k : ℕ;  x✝ : k ∈ range n
  --> ⊢ (if (a ^^^ 2 ^ i).testBit k = true then jw k b else 1) = (if a.testBit k = true then jw k b else 1) * if i = k then jw k b else 1
  rw [testBit_flip]
  --> ⊢ (if (if i = k then !a.testBit k else a.testBit k) = true then jw k b else 1) = …
  by_cases e : i = k <;> cases a.testBit k <;> simp [e, jw_mul_self]

theorem reorder_dn {i : ℕ} (hi : i < n) (a b : ℕ) :
    reorder n a (b ^^^ 2 ^ i) = reorder n a b * (jw n a * jw (i + 1) a) := by
  rw [jw_eq_prod hi, jw, reorder, reorder, ← prod_mul_distrib, ← prod_mul_distrib]
  --> ⊢ (∏ i_1 ∈ range n, if a.testBit i_1 = true then jw i_1 (b ^^^ 2 ^ i) else 1) = ∏ x ∈ range n, (if a.testBit x = true then jw x b else 1) * ((if a.testBit x = true then -1 else 1) * if x < i.succ then if a.testBit x = true then -1 else 1 else 1)
  refine prod_congr rfl fun k _ => ?_
  --> k : ℕ;  x✝ : k ∈ range n
  --> ⊢ (if a.testBit k = true then jw k (b ^^^ 2 ^ i) else 1) = (if a.testBit k = true then jw k b else 1) * ((if a.testBit k = true then -1 else 1) * if k < i.succ then if a.testBit k = true then -1 else 1 else 1)
  rcases le_or_gt k i with e | e
  --> e : k ≤ i
  · cases a.testBit k <;> simp [jw_flip_of_le e, e]
  --> e : i < k
  · cases a.testBit k <;> simp [jw_flip_of_lt e, e.not_ge]

def toMasks (L : ℕ) (ψ : Problem.State) (a b : ℕ) : ℝ := reorder (L + 1) a b * ψ (encode L a b)

theorem dot_eq_ip (φ ψ : Problem.State) :
    Problem.dot L φ ψ = ip (L + 1) (toMasks L φ) (toMasks L ψ) := by
  rw [Problem.dot, sum_powerset_modes]
  --> ⊢ ∑ a ∈ range (2 ^ (L + 1)), ∑ b ∈ range (2 ^ (L + 1)), φ (encode L a b) * ψ (encode L a b) = …
  refine sum_congr rfl fun a _ => sum_congr rfl fun b _ => ?_
  --> a : ℕ;  x✝¹ : a ∈ range (2 ^ (L + 1));  b : ℕ;  x✝ : b ∈ range (2 ^ (L + 1))
  --> ⊢ φ (encode L a b) * ψ (encode L a b) = toMasks L φ a b * toMasks L ψ a b
  rw [toMasks, toMasks, mul_mul_mul_comm, reorder_mul_self, one_mul]

theorem toMasks_up {i : ℕ} (hi : i < L + 1) (ψ : Problem.State) (a b : ℕ) :
    toMasks L (Problem.c (i, 0) ψ) a b = ann i (toMasks L ψ · b) a := by
  simp only [toMasks, Problem.c, ann, mem_encode, hi, true_and, if_true, sign_encode hi, reorder_up hi]
  --> ⊢ (reorder (L + 1) a b * if a.testBit i = true then 0 else jw (i + ↑0) a * jw i b * ψ (insert (i, 0) (encode L a b))) = if a.testBit i = true then 0 else jw i a * (reorder (L + 1) a b * jw i b * ψ (encode L (a ^^^ 2 ^ i) b))
  split_ifs with H
  --> H : a.testBit i = true  ⊢ reorder (L + 1) a b * 0 = 0
  · exact mul_zero _
  --> H : ¬a.testBit i = true
  --> ⊢ reorder (L + 1) a b * (jw (i + ↑0) a * jw i b * ψ (insert (i, 0) (encode L a b))) = …
  have e : encode L (a ^^^ 2 ^ i) b = insert (i, 0) (encode L a b) := by
    ext ⟨k, s⟩
    --> k : ℕ;  s : Fin 2  ⊢ (k, s) ∈ encode L (a ^^^ 2 ^ i) b ↔ (k, s) ∈ insert (i, 0) (encode L a b)
    rw [mem_insert, mem_encode, mem_encode]
    --> ⊢ k < L + 1 ∧ (if s = 0 then a ^^^ 2 ^ i else b).testBit k = true ↔ (k, s) = (i, 0) ∨ k < L + 1 ∧ (if s = 0 then a else b).testBit k = true
    have := testBit_flip a k i
    --> this : (a ^^^ 2 ^ i).testBit k = if i = k then !a.testBit k else a.testBit k
    grind only
  rw [e, Fin.val_zero, add_zero]
  --> ⊢ reorder (L + 1) a b * (jw i a * jw i b * ψ (insert (i, 0) (encode L a b))) = jw i a * (reorder (L + 1) a b * jw i b * ψ (insert (i, 0) (encode L a b)))
  ring

theorem toMasks_dn {i : ℕ} (hi : i < L + 1) (ψ : Problem.State) (a b : ℕ) :
    toMasks L (Problem.c (i, 1) ψ) a b = jw (L + 1) a * ann i (toMasks L ψ a) b := by
  simp only [toMasks, Problem.c, ann, mem_encode, hi, true_and, one_ne_zero, if_false, sign_encode hi,
    reorder_dn hi]
  --> ⊢ (reorder (L + 1) a b * if b.testBit i = true then 0 else jw (i + ↑1) a * jw i b * ψ (insert (i, 1) (encode L a b))) = jw (L + 1) a * if b.testBit i = true then 0 else jw i b * (reorder (L + 1) a b * (jw (L + 1) a * jw (i + 1) a) * ψ (encode L a (b ^^^ 2 ^ i)))
  split_ifs with H
  --> H : b.testBit i = true  ⊢ reorder (L + 1) a b * 0 = jw (L + 1) a * 0
  · simp only [mul_zero]
  --> H : ¬b.testBit i = true
  --> ⊢ reorder (L + 1) a b * (jw (i + ↑1) a * jw i b * ψ (insert (i, 1) (encode L a b))) = jw (L + 1) a * (jw i b * …)
  have e : encode L a (b ^^^ 2 ^ i) = insert (i, 1) (encode L a b) := by
    ext ⟨k, s⟩
    --> k : ℕ;  s : Fin 2  ⊢ (k, s) ∈ encode L a (b ^^^ 2 ^ i) ↔ (k, s) ∈ insert (i, 1) (encode L a b)
    rw [mem_insert, mem_encode, mem_encode]
    --> ⊢ k < L + 1 ∧ (if s = 0 then a else b ^^^ 2 ^ i).testBit k = true ↔ (k, s) = (i, 1) ∨ k < L + 1 ∧ (if s = 0 then a else b).testBit k = true
    have := testBit_flip b k i
    --> this : (b ^^^ 2 ^ i).testBit k = if i = k then !b.testBit k else b.testBit k
    grind only
  rw [e, Fin.val_one]
  --> ⊢ reorder (L + 1) a b * (jw (i + 1) a * jw i b * ψ (insert (i, 1) (encode L a b))) = jw (L + 1) a * (jw i b * (… * ψ (insert (i, 1) (encode L a b))))
  rcases mul_self_eq_one_iff.1 (jw_mul_self (L + 1) a) with s | s <;> rw [s] <;> ring

theorem dot_up {i j : ℕ} (hi : i < L + 1) (hj : j < L + 1) (ψ : Problem.State) :
    Problem.dot L (Problem.c (i, 0) ψ) (Problem.c (j, 0) ψ)
      = ∑ b ∈ range (2 ^ (L + 1)), ip1 (L + 1) (ann i (toMasks L ψ · b)) (ann j (toMasks L ψ · b)) := by
  simp only [dot_eq_ip, ip_eq_sum_up, toMasks_up hi, toMasks_up hj]

theorem dot_dn {i j : ℕ} (hi : i < L + 1) (hj : j < L + 1) (ψ : Problem.State) :
    Problem.dot L (Problem.c (i, 1) ψ) (Problem.c (j, 1) ψ)
      = ∑ a ∈ range (2 ^ (L + 1)), ip1 (L + 1) (ann i (toMasks L ψ a)) (ann j (toMasks L ψ a)) := by
  rw [dot_eq_ip]
  --> ⊢ ip (L + 1) (toMasks L (Problem.c (i, 1) ψ)) (toMasks L (Problem.c (j, 1) ψ)) = …
  refine sum_congr rfl fun a _ => sum_congr rfl fun b _ => ?_
  --> a : ℕ;  x✝¹ : a ∈ range (2 ^ (L + 1));  b : ℕ;  x✝ : b ∈ range (2 ^ (L + 1))
  --> ⊢ toMasks L (Problem.c (i, 1) ψ) a b * toMasks L (Problem.c (j, 1) ψ) a b = ann i (toMasks L ψ a) b * ann j (toMasks L ψ a) b
  rw [toMasks_dn hi, toMasks_dn hj, mul_mul_mul_comm, jw_mul_self, one_mul]

theorem dot_double (ψ : Problem.State) :
    3 * Problem.dot L (Problem.c (0, 0) (Problem.c (0, 1) ψ)) (Problem.c (0, 0) (Problem.c (0, 1) ψ))
      = ip (L + 1) (toMasks L ψ) fun a b => (if a % 2 = 1 ∧ b % 2 = 1 then 3 else 0) * toMasks L ψ a b := by
  have h0 : 0 < L + 1 := L.succ_pos
  have e (f : ℕ → ℝ) : ip1 (L + 1) (ann 0 f) (ann 0 f)
      = ∑ a ∈ range (2 ^ (L + 1)), (if a % 2 = 1 then 1 else 0) * (f a * f a) := by
    rw [ip1_ann h0]
    --> ⊢ ip1 (L + 1) f (cre 0 (ann 0 f)) = ∑ a ∈ range (2 ^ (L + 1)), (if a % 2 = 1 then 1 else 0) * (f a * f a)
    simp [ip1, cre_ann_self]
  simp only [dot_up h0 h0, e]
  --> ⊢ 3 * ∑ x ∈ range (2 ^ (L + 1)), ∑ a ∈ range (2 ^ (L + 1)), (if a % 2 = 1 then 1 else 0) * (toMasks L (Problem.c (0, 1) ψ) a x * toMasks L (Problem.c (0, 1) ψ) a x) = …
  rw [sum_comm, mul_sum]
  --> ⊢ ∑ i ∈ range (2 ^ (L + 1)), 3 * ∑ x ∈ range (2 ^ (L + 1)), (if i % 2 = 1 then 1 else 0) * (toMasks L (Problem.c (0, 1) ψ) i x * toMasks L (Problem.c (0, 1) ψ) i x) = …
  refine sum_congr rfl fun a _ => ?_
  --> a : ℕ;  x✝ : a ∈ range (2 ^ (L + 1))
  --> ⊢ 3 * ∑ x ∈ range (2 ^ (L + 1)), (if a % 2 = 1 then 1 else 0) * (toMasks L (Problem.c (0, 1) ψ) a x * toMasks L (Problem.c (0, 1) ψ) a x) = ∑ b ∈ range (2 ^ (L + 1)), toMasks L ψ a b * (fun a b => …) a b
  simp only [← mul_sum, toMasks_dn h0, mul_mul_mul_comm (jw _ _) (ann _ _ _), jw_mul_self, one_mul]
  --> ⊢ 3 * ((if a % 2 = 1 then 1 else 0) * ∑ i ∈ range (2 ^ (L + 1)), ann 0 (toMasks L ψ a) i * ann 0 (toMasks L ψ a) i) = ∑ x ∈ range (2 ^ (L + 1)), toMasks L ψ a x * ((if a % 2 = 1 ∧ x % 2 = 1 then 3 else 0) * toMasks L ψ a x)
  rw [← ip1, e, mul_sum, mul_sum]
  --> ⊢ ∑ i ∈ range (2 ^ (L + 1)), 3 * ((if a % 2 = 1 then 1 else 0) * ((if i % 2 = 1 then 1 else 0) * (toMasks L ψ a i * toMasks L ψ a i))) = …
  refine sum_congr rfl fun b _ => ?_
  --> b : ℕ;  x✝ : b ∈ range (2 ^ (L + 1))
  --> ⊢ 3 * ((if a % 2 = 1 then 1 else 0) * ((if b % 2 = 1 then 1 else 0) * (toMasks L ψ a b * toMasks L ψ a b))) = toMasks L ψ a b * ((if a % 2 = 1 ∧ b % 2 = 1 then 3 else 0) * toMasks L ψ a b)
  simp only [ite_and]
  --> ⊢ … = toMasks L ψ a b * ((if a % 2 = 1 then if b % 2 = 1 then 3 else 0 else 0) * toMasks L ψ a b)
  split_ifs <;> ring

theorem sum_chain (e t : ℕ → ℝ) (G : ℕ → ℕ → ℝ) (L : ℕ) :
    ∑ i ∈ range (L + 1), ∑ j ∈ range (L + 1), chain e t i j * G i j
      = ∑ i ∈ range (L + 1), e i * G i i + ∑ i ∈ range L, t i * (G i (i + 1) + G (i + 1) i) := by
  have H (i j : ℕ) : chain e t i j * G i j = (if i = j then e i * G i j else 0)
      + ((if i + 1 = j then t i * G i j else 0) + if j + 1 = i then t j * G i j else 0) := by
    rw [chain]
    --> ⊢ (if i = j then e i else if i + 1 = j then t i else if j + 1 = i then t j else 0) * G i j = …
    split_ifs <;> first | omega | ring
  have K (F : ℕ → ℕ → ℝ) : ∑ i ∈ range (L + 1), ∑ j ∈ range (L + 1), (if i + 1 = j then F i j else 0)
      = ∑ i ∈ range L, F i (i + 1) := by
    simp only [sum_ite_eq, mem_range, add_lt_add_iff_right]
    --> ⊢ (∑ x ∈ range (L + 1), if x < L then F x (x + 1) else 0) = ∑ i ∈ range L, F i (i + 1)
    rw [sum_range_succ, if_neg L.lt_irrefl, add_zero]
    --> ⊢ (∑ x ∈ range L, if x < L then F x (x + 1) else 0) = ∑ i ∈ range L, F i (i + 1)
    exact sum_congr rfl fun i hi => if_pos (mem_range.1 hi)
  simp only [H, sum_add_distrib, mul_add]
  --> ⊢ (∑ x ∈ range (L + 1), ∑ x_1 ∈ range (L + 1), if x = x_1 then e x * G x x_1 else 0) + ((∑ x ∈ range (L + 1), ∑ x_1 ∈ range (L + 1), if x + 1 = x_1 then t x * G x x_1 else 0) + ∑ x ∈ range (L + 1), ∑ x_1 ∈ range (L + 1), if x_1 + 1 = x then t x_1 * G x x_1 else 0) = ∑ i ∈ range (L + 1), e i * G i i + (∑ x ∈ range L, t x * G x (x + 1) + ∑ x ∈ range L, t x * G (x + 1) x)
  rw [K, sum_comm (f := fun i j => if j + 1 = i then t j * G i j else 0), K]
  --> ⊢ … + (∑ i ∈ range L, t i * G i (i + 1) + ∑ i ∈ range L, t i * G (i + 1) i) = …
  simp +contextual only [sum_ite_eq, if_true]

theorem ip1_dG_wire (V : ℝ) (f : ℕ → ℝ) : ip1 (L + 1) f (dG (L + 1) (wire V) f)
    = -ip1 (L + 1) (ann 0 f) (ann 0 f)
      - ∑ i ∈ range L, (if i = 0 then V else 1) * (2 * ip1 (L + 1) (ann i f) (ann (i + 1) f)) := by
  rw [ip1_dG le_rfl, wire, sum_chain, sub_eq_add_neg, ← sum_neg_distrib]
  --> ⊢ ∑ i ∈ range (L + 1), (if i = 0 then -1 else 0) * ip1 (L + 1) (ann i f) (ann i f) + ∑ i ∈ range L, (if i = 0 then -V else -1) * (… + ip1 (L + 1) (ann (i + 1) f) (ann i f)) = -ip1 (L + 1) (ann 0 f) (ann 0 f) + ∑ x ∈ range L, -((if x = 0 then V else 1) * (2 * ip1 (L + 1) (ann x f) (ann (x + 1) f)))
  congr 1
  --> ⊢ … = -ip1 (L + 1) (ann 0 f) (ann 0 f)
  · simp
  --> ⊢ ∑ i ∈ range L, (if i = 0 then -V else -1) * (ip1 (L + 1) (ann i f) (ann (i + 1) f) + ip1 (L + 1) (ann (i + 1) f) (ann i f)) = ∑ x ∈ range L, -((if x = 0 then V else 1) * (2 * ip1 (L + 1) (ann x f) (ann (x + 1) f)))
  · refine sum_congr rfl fun i _ => ?_
    --> i : ℕ;  x✝ : i ∈ range L
    --> ⊢ … = -((if i = 0 then V else 1) * (2 * ip1 (L + 1) (ann i f) (ann (i + 1) f)))
    rw [ip1_comm _ (ann (i + 1) f)]
    --> ⊢ (if i = 0 then -V else -1) * (… + …) = -((if i = 0 then V else 1) * (2 * ip1 (L + 1) (ann i f) (ann (i + 1) f)))
    split_ifs <;> ring

theorem energy_eq (V : ℝ) (ψ : Problem.State) :
    Problem.energy L V ψ = ip (L + 1) (toMasks L ψ) (Ham (L + 1) (wire V) (toMasks L ψ)) := by
  have h0 : 0 < L + 1 := L.succ_pos
  rw [Problem.energy, ip_Ham, dot_double]
  simp only [ip1_dG_wire, Fin.sum_univ_two, sum_sub_distrib, sum_neg_distrib, dot_up h0 h0, dot_dn h0 h0,
    sum_comm (t := range L), ← mul_sum]
  rw [sum_congr (s₁ := range L) rfl fun i hi => by
    --> i : ℕ;  hi : i ∈ range L
    --> ⊢ (if i = 0 then V else 1) * (2 * (Problem.dot L (Problem.c (i, 0) ψ) (Problem.c (i + 1, 0) ψ) + Problem.dot L (Problem.c (i, 1) ψ) (Problem.c (i + 1, 1) ψ))) = ?m.46 i
    rw [dot_up (Nat.lt_succ_of_lt (mem_range.1 hi)) (Nat.succ_lt_succ (mem_range.1 hi)),
      dot_dn (Nat.lt_succ_of_lt (mem_range.1 hi)) (Nat.succ_lt_succ (mem_range.1 hi))]]
  simp only [Nat.succ_eq_add_one, mul_add, sum_add_distrib]
  ring

theorem groundEnergy_eq' (L : ℕ) (V : ℝ) : Problem.groundEnergy L V = E0 (L + 1) (wire V) := by
  refine congr_arg sInf (Set.ext fun E => ⟨?_, ?_⟩)
  --> E : ℝ
  --> ⊢ E ∈ Problem.energy L V '' {ψ | Problem.dot L ψ ψ = 1} → E ∈ (fun Ψ => ip (L + 1) Ψ (Ham (L + 1) (wire V) Ψ)) '' {Ψ | ip (L + 1) Ψ Ψ = 1}
  · rintro ⟨ψ, hψ, rfl⟩
    --> ψ : Problem.State;  hψ : ψ ∈ {ψ | Problem.dot L ψ ψ = 1}
    --> ⊢ Problem.energy L V ψ ∈ (fun Ψ => ip (L + 1) Ψ (Ham (L + 1) (wire V) Ψ)) '' {Ψ | ip (L + 1) Ψ Ψ = 1}
    exact ⟨toMasks L ψ, (dot_eq_ip ψ ψ).symm.trans hψ, (energy_eq V ψ).symm⟩
  --> E : ℝ
  --> ⊢ E ∈ (fun Ψ => ip (L + 1) Ψ (Ham (L + 1) (wire V) Ψ)) '' {Ψ | ip (L + 1) Ψ Ψ = 1} → E ∈ Problem.energy L V '' {ψ | Problem.dot L ψ ψ = 1}
  · rintro ⟨Ψ, hΨ, rfl⟩
    --> Ψ : ℕ → ℕ → ℝ;  hΨ : Ψ ∈ {Ψ | ip (L + 1) Ψ Ψ = 1}
    --> ⊢ (fun Ψ => ip (L + 1) Ψ (Ham (L + 1) (wire V) Ψ)) Ψ ∈ Problem.energy L V '' {ψ | Problem.dot L ψ ψ = 1}
    obtain ⟨ψ, H⟩ : ∃ ψ, ∀ a, a < 2 ^ (L + 1) → ∀ b, b < 2 ^ (L + 1) → toMasks L ψ a b = Ψ a b :=
      ⟨fun S => reorder (L + 1) (decode L S 0) (decode L S 1) * Ψ (decode L S 0) (decode L S 1),
        fun a ha b hb => by simp [toMasks, decode_encode ha hb, ← mul_assoc, reorder_mul_self]⟩
    exact ⟨ψ, (dot_eq_ip ψ ψ).trans ((ip_congr H H).trans hΨ),
      (energy_eq V ψ).trans (ip_congr H (Ham_congr _ H))⟩

end

end AIM.Fock

end

section -- AIM.Fock



/-! The many-body theory. These statements are the interface that the other parts use. -/

namespace AIM

theorem E0_mul_le (n : ℕ) (h Ψ : ℕ → ℕ → ℝ) : E0 n h * ip n Ψ Ψ ≤ ip n Ψ (Ham n h Ψ) :=
  Fock.E0_mul_le' n h Ψ

theorem le_E0 {n : ℕ} {h : ℕ → ℕ → ℝ} {E : ℝ}
    (H : ∀ Ψ, E * ip n Ψ Ψ ≤ ip n Ψ (Ham n h Ψ)) : E ≤ E0 n h := Fock.le_E0' H

theorem E0_congr {n : ℕ} {h g : ℕ → ℕ → ℝ} (H : ∀ i, i < n → ∀ j, j < n → h i j = g i j) :
    E0 n h = E0 n g := Fock.E0_congr' H

theorem E0_one {h : ℕ → ℕ → ℝ} (H : h 0 0 = -1) : E0 1 h = -1 := Fock.E0_one' H

theorem groundEnergy_eq (L : ℕ) (V : ℝ) : Problem.groundEnergy L V = E0 (L + 1) (wire V) :=
  Fock.groundEnergy_eq' L V

/-- A lower bound for free fermions. -/
theorem dG_lower {n : ℕ} {h B : ℕ → ℕ → ℝ} (hh : IsSym n h) (hB : IsSym n B) (B0 : PSD n B)
    (B1 : PSD n fun i j => h i j + B i j) (f : ℕ → ℝ) :
    -(∑ i ∈ Finset.range n, B i i) * ip1 n f f ≤ ip1 n f (dG n h f) :=
  Fock.dG_lower' hh hB B0 B1 f

/-- The comparison theorem. A Gaussian channel that fixes the impurity takes a state of the model
`(n, h)` with one-particle density matrix `γ` to a state of `(m, g)` with `Jᵀ γ J + Y`. -/
theorem E0_compare {n m : ℕ} {h g J Y B : ℕ → ℕ → ℝ} (hn : 0 < n) (hm : 0 < m)
    (hh : IsSym n h) (hg : IsSym m g) (hY : IsSym m Y) (hB : IsSym n B)
    (J0 : ∀ i, i < n → J i 0 = if i = 0 then 1 else 0)
    (Y0 : PSD m Y)
    (Y1 : PSD m fun k l => (if k = l then 1 else 0) - (∑ i ∈ Finset.range n, J i k * J i l) - Y k l)
    (B0 : PSD n B)
    (B1 : PSD n fun i j => h i j - sandwich m J g i j + B i j) :
    E0 m g ≤ E0 n h + 2 * (∑ k ∈ Finset.range m, ∑ l ∈ Finset.range m, g k l * Y k l)
      + 2 * ∑ i ∈ Finset.range n, B i i := by
  linarith [Fock.E0_le_channel hn hm hY J0 Y0 Y1 g,
    Fock.E0_le_add (Fock.ip_Ham_le_of_psd hh (Fock.isSym_sandwich hg n J) hB B0 B1)]

theorem Gap.mono {n : ℕ} {h : ℕ → ℕ → ℝ} {β β' : ℝ} (H : Gap n h β) (hβ : β' ≤ β) : Gap n h β' :=
  Fock.gap_mono H hβ

/-- Adding decoupled orbitals. -/
theorem Gap.padded {m n : ℕ} {g : ℕ → ℕ → ℝ} {ε : ℕ → ℝ} {β : ℝ} (H : Gap m g β) (hm : 0 < m)
    (hmn : m ≤ n) (hε : ∀ i, m ≤ i → i < n → β ≤ E0 m g + |ε i|) :
    Gap n (pad m g ε) (β + 2 * ∑ i ∈ Finset.range (n - m), min (ε (m + i)) 0) := by
  simpa only [Nat.add_sub_cancel' hmn]
    using Fock.gap_pad H hm (n - m) fun i hi => hε (m + i) (by omega) (by omega)

/-- An exactly orthogonal change of basis, and a perturbation. -/
theorem Gap.compare {n : ℕ} {h g O B : ℕ → ℕ → ℝ} {β : ℝ} (H : Gap n g β) (hn : 0 < n)
    (hh : IsSym n h) (hg : IsSym n g) (hB : IsSym n B)
    (O0 : ∀ i, i < n → O i 0 = if i = 0 then 1 else 0)
    (O1 : ∀ k, k < n → ∀ l, l < n → ∑ i ∈ Finset.range n, O i k * O i l = if k = l then 1 else 0)
    (B0 : PSD n B)
    (B1 : PSD n fun i j => h i j - sandwich n O g i j + B i j) :
    Gap n h (β - 2 * ∑ i ∈ Finset.range n, B i i) :=
  Fock.gap_sub (Fock.ip_Ham_le_of_psd hh (Fock.isSym_sandwich hg n O) hB B0 B1)
    ((Fock.gap_sandwich hn O0 O1 g β).2 H)

/-- The variational principle. -/
theorem E0_le_of_trial {n : ℕ} {h Ψ : ℕ → ℕ → ℝ} {E : ℝ}
    (H : ip n Ψ (fun a b => Ham n h Ψ a b - E * Ψ a b) < 0) : E0 n h ≤ E :=
  Fock.E0_le_of_trial' H

/-- Temple's inequality. -/
theorem temple {n : ℕ} {h Ψ : ℕ → ℕ → ℝ} {E β : ℝ} (hh : IsSym n h) (hgap : Gap n h β) (hE : E ≤ β)
    (H : ip n (fun a b => Ham n h Ψ a b - E * Ψ a b) (fun a b => Ham n h Ψ a b - β * Ψ a b) < 0) :
    E ≤ E0 n h := Fock.temple' hh hgap hE H

end AIM

end

section -- AIM.Limit.Linear


/-! Linear algebra: `PSD` and Mathlib's `Matrix.PosSemidef`. -/

namespace AIM.Limit

open Matrix Filter Topology

variable {ι κ : Type} [Fintype ι] [Fintype κ] [DecidableEq ι] [DecidableEq κ]

omit [DecidableEq ι] in
theorem sum_range_equiv {n : ℕ} (e : ι ≃ Fin n) (f : ℕ → ℝ) :
    ∑ i ∈ Finset.range n, f i = ∑ i, f (e i) := by
  rw [Finset.sum_range, ← e.sum_comp]

/-- A matrix as a function of two natural numbers. -/
noncomputable def unmat {n m : ℕ} (e : ι ≃ Fin n) (f : κ ≃ Fin m) (M : Matrix ι κ ℝ) (i j : ℕ) : ℝ :=
  if h : i < n ∧ j < m then M (e.symm ⟨i, h.1⟩) (f.symm ⟨j, h.2⟩) else 0

omit [Fintype ι] [Fintype κ] [DecidableEq ι] [DecidableEq κ] in
theorem unmat_apply {n m : ℕ} (e : ι ≃ Fin n) (f : κ ≃ Fin m) (M : Matrix ι κ ℝ) (i : ι) (j : κ) :
    unmat e f M (e i) (f j) = M i j := by
  simp [unmat]

omit [Fintype ι] [DecidableEq ι] in
theorem forall_lt_equiv {n : ℕ} (e : ι ≃ Fin n) {P : ℕ → Prop} (H : ∀ i, P (e i)) :
    ∀ i, i < n → P i := fun i hi => by simpa using H (e.symm ⟨i, hi⟩)

omit [DecidableEq ι] in
theorem psd_of_matrix {n : ℕ} (e : ι ≃ Fin n) {M : Matrix ι ι ℝ} {h : ℕ → ℕ → ℝ}
    (hM : M.PosSemidef) (H : ∀ i j, h (e i) (e j) = M i j) : PSD n h := fun x => by
  simpa [sum_range_equiv e, H, dotProduct, mulVec, Finset.mul_sum, mul_assoc] using
    hM.dotProduct_mulVec_nonneg fun i => x (e i)

omit [Fintype ι] [DecidableEq ι] in
theorem isSym_unmat {n : ℕ} (e : ι ≃ Fin n) {M : Matrix ι ι ℝ} (hM : M.PosSemidef) :
    IsSym n (unmat e e M) :=
  forall_lt_equiv e fun i => forall_lt_equiv e fun j => by
    --> ⊢ unmat e e M ↑(e i) ↑(e j) = unmat e e M ↑(e j) ↑(e i)
    simpa [unmat_apply] using hM.1.apply j i

omit [DecidableEq ι] in
theorem psd_outer (w : ι → ℝ) {η : ℝ} (hη : 0 < η) : (η⁻¹ • vecMulVec w w).PosSemidef :=
  (posSemidef_vecMulVec_self_star w).smul (inv_pos.2 hη).le

omit [DecidableEq ι] [DecidableEq κ] in
theorem psd_blocks {A : Matrix ι ι ℝ} {B : Matrix κ κ ℝ} (hA : A.PosSemidef) (hB : B.PosSemidef) :
    (fromBlocks A 0 0 B).PosSemidef := by
  refine .of_dotProduct_mulVec_nonneg (hA.1.fromBlocks (by simp) hB.1) fun x => ?_
  --> x : ι ⊕ κ → ℝ  ⊢ 0 ≤ star x ⬝ᵥ fromBlocks A 0 0 B *ᵥ x
  simpa [dotProduct, mulVec] using add_nonneg (hA.dotProduct_mulVec_nonneg (x ∘ Sum.inl))
    (hB.dotProduct_mulVec_nonneg (x ∘ Sum.inr))

/-- A map and its transpose have the same norm. -/
theorem psd_dual {a : ι → ℝ} {e : κ → ℝ} (ha : ∀ i, 0 < a i) (he : ∀ k, 0 < e k) {K : Matrix ι κ ℝ}
    (H : (diagonal a⁻¹ - K * diagonal e⁻¹ * Kᵀ).PosSemidef) :
    (diagonal e - Kᵀ * diagonal a * K).PosSemidef := by
  have hA : (diagonal a⁻¹).PosDef := .diagonal fun i => inv_pos.2 (ha i)
  have hE : (diagonal e).PosDef := .diagonal he
  have := hA.isUnit.invertible
  --> this : Invertible (diagonal a⁻¹)
  have := hE.isUnit.invertible
  --> this : Invertible (diagonal e)
  have e1 : (diagonal a⁻¹)⁻¹ = diagonal a := inv_eq_right_inv (by simp [(ha _).ne'])
  have e2 : (diagonal e)⁻¹ = diagonal e⁻¹ := inv_eq_right_inv (by simp [(he _).ne'])
  have h := (PosDef.fromBlocks₂₂ (diagonal a⁻¹) K hE).symm.trans (PosDef.fromBlocks₁₁ K _ hA)
  --> h : (diagonal a⁻¹ - K * (diagonal e)⁻¹ * Kᴴ).PosSemidef ↔ (diagonal e - Kᴴ * (diagonal a⁻¹)⁻¹ * K).PosSemidef
  rw [e1, e2, conjTranspose_eq_transpose_of_trivial] at h
  --> h : (diagonal a⁻¹ - K * diagonal e⁻¹ * Kᵀ).PosSemidef ↔ (diagonal e - Kᵀ * diagonal a * K).PosSemidef
  exact h.1 H

omit [DecidableEq κ] in
/-- If `Z Zᵀ > W Wᵀ`, then `W = Z K` for a contraction `K`. -/
theorem exists_factor {Z : Matrix ι ι ℝ} {W : Matrix ι κ ℝ} (H : (Z * Zᵀ - W * Wᵀ).PosDef) :
    ∃ K : Matrix ι κ ℝ, W = Z * K ∧ (1 - K * Kᵀ).PosSemidef ∧
      ∀ M : Matrix ι ι ℝ, (Z * M * Zᵀ).PosSemidef → M.PosSemidef := by
  have hZ : IsUnit Z := by
    have h := (H.add_posSemidef (posSemidef_self_mul_conjTranspose W)).isUnit
    --> h : IsUnit (Z * Zᵀ - W * Wᵀ + W * Wᴴ)
    rw [conjTranspose_eq_transpose_of_trivial, sub_add_cancel] at h
    --> h : IsUnit (Z * Zᵀ)
    exact isUnit_of_mul_isUnit_left h
  have c : ∀ M : Matrix ι ι ℝ, (Z * M * Zᵀ).PosSemidef → M.PosSemidef := fun M h =>
    (Matrix.IsUnit.posSemidef_star_right_conjugate_iff hZ).1 h
  obtain ⟨K, rfl⟩ : ∃ K : Matrix ι κ ℝ, W = Z * K :=
    ⟨Z⁻¹ * W, (mul_nonsing_inv_cancel_left _ _ ((isUnit_iff_isUnit_det Z).1 hZ)).symm⟩
  --> ⊢ ∃ K_1, Z * K = Z * K_1 ∧ (1 - K_1 * K_1ᵀ).PosSemidef ∧ …
  refine ⟨K, rfl, c _ ?_, c⟩
  --> ⊢ (Z * (1 - K * Kᵀ) * Zᵀ).PosSemidef
  simpa [Matrix.mul_sub, Matrix.sub_mul, Matrix.mul_assoc] using H.posSemidef

theorem eventually_posDef {m : ℕ} {M : ℕ → Matrix (Fin m) (Fin m) ℝ} {h : ℕ → ℕ → ℝ} {δ : ℝ}
    (hδ : 0 < δ) (H : PSD m fun i l => h i l - if i = l then δ else 0) (hs : ∀ L, (M L)ᵀ = M L)
    (ht : ∀ i l : Fin m, Tendsto (fun L => M L i l) atTop (𝓝 (h i l))) :
    ∀ᶠ L in atTop, (M L).PosDef := by
  have t : Tendsto (fun L => ∑ i : Fin m, ∑ l : Fin m, |h i l - M L i l|) atTop (𝓝 0) := by
    simpa using tendsto_finsetSum Finset.univ fun i _ => tendsto_finsetSum Finset.univ fun l _ =>
      ((ht i l).const_sub (h i l)).abs
  filter_upwards [t.eventually (gt_mem_nhds hδ)] with L hL
  --> L : ℕ;  hL : ∑ i, ∑ l, |h ↑i ↑l - M L i l| < δ
  refine .of_dotProduct_mulVec_pos (hs L) fun x hx => ?_
  --> x : Fin m → ℝ;  hx : x ≠ 0  ⊢ 0 < star x ⬝ᵥ M L *ᵥ x
  have hp : 0 < ∑ i, x i * x i := dotProduct_star_self_pos_iff.2 hx
  have h1 : (∑ i, x i * x i) * δ ≤ ∑ i : Fin m, ∑ l : Fin m, x i * h i l * x l := by
    simpa [Finset.sum_range, mul_sub, sub_mul, Finset.sum_mul, mul_right_comm _ δ, Fin.val_inj] using
      H fun i => if hi : i < m then x ⟨i, hi⟩ else 0
  have h2 : ∑ i : Fin m, ∑ l : Fin m, x i * h i l * x l ≤
      star x ⬝ᵥ (M L *ᵥ x) + (∑ i, x i * x i) * ∑ i : Fin m, ∑ l : Fin m, |h i l - M L i l| := by
    have b : ∀ i, x i * x i ≤ ∑ i, x i * x i := fun i =>
      Finset.single_le_sum (fun i _ => mul_self_nonneg (x i)) (Finset.mem_univ i)
    generalize ∑ i, x i * x i = s at b
    --> s : ℝ;  b : ∀ (i : Fin m), x i * x i ≤ s
    --> ⊢ ∑ i, ∑ l, x i * h ↑i ↑l * x l ≤ star x ⬝ᵥ M L *ᵥ x + s * ∑ i, ∑ l, |h ↑i ↑l - M L i l|
    simp only [dotProduct, mulVec, Finset.mul_sum, ← Finset.sum_add_distrib, star_trivial]
    --> ⊢ ∑ i, ∑ l, x i * h ↑i ↑l * x l ≤ ∑ x_1, ∑ x_2, (x x_1 * (M L x_1 x_2 * x x_2) + s * |h ↑x_1 ↑x_2 - M L x_1 x_2|)
    refine Finset.sum_le_sum fun i _ => Finset.sum_le_sum fun l _ => ?_
    --> i : Fin m;  x✝¹ : i ∈ Finset.univ;  l : Fin m;  x✝ : l ∈ Finset.univ
    --> ⊢ x i * h ↑i ↑l * x l ≤ x i * (M L i l * x l) + s * |h ↑i ↑l - M L i l|
    have c : |x i * x l| ≤ s := abs_le.2
      ⟨by nlinarith [b i, b l, sq_nonneg (x i + x l)], by nlinarith [b i, b l, sq_nonneg (x i - x l)]⟩
    have d := mul_le_mul_of_nonneg_right c (abs_nonneg (h i l - M L i l))
    --> d : |x i * x l| * |h ↑i ↑l - M L i l| ≤ s * |h ↑i ↑l - M L i l|
    rw [← abs_mul] at d
    --> d : |x i * x l * (h ↑i ↑l - M L i l)| ≤ s * |h ↑i ↑l - M L i l|
    linarith [le_abs_self (x i * x l * (h i l - M L i l))]
  nlinarith

end AIM.Limit

end

section -- AIM.Limit.StarDefs


/-! Star models. -/

namespace AIM

noncomputable section

/-- The impurity, and for each `k` the orbital `k + 1` with energy `e k` and coupling `v k`. -/
def arrow (e v : ℕ → ℝ) (i j : ℕ) : ℝ :=
  if i = 0 then (if j = 0 then -1 else v (j - 1))
  else if j = 0 then v (i - 1) else if i = j then e (i - 1) else 0

/-- The particle-hole symmetric star, on `2 * m + 1` orbitals. -/
def starH (m : ℕ) (a b : ℕ → ℝ) : ℕ → ℕ → ℝ :=
  arrow (fun k => if k < m then a k else -a (k - m)) (fun k => if k < m then b k else b (k - m))

theorem arrow_symm (e v : ℕ → ℝ) (i j : ℕ) : arrow e v i j = arrow e v j i := by
  unfold arrow
  --> ⊢ (if i = 0 then if j = 0 then -1 else v (j - 1) else if j = 0 then v (i - 1) else if i = j then e (i - 1) else 0) = if j = 0 then if i = 0 then -1 else v (i - 1) else if i = 0 then v (j - 1) else if j = i then e (j - 1) else 0
  grind

theorem starH_isSym (n m : ℕ) (a b : ℕ → ℝ) : IsSym n (starH m a b) :=
  fun i _ j _ => arrow_symm _ _ i j

end

end AIM

end

section -- AIM.Limit.Compare




/-! Comparing two star models. -/

namespace AIM.Limit

open Matrix

/-- `E0_compare` for Mathlib's matrices. -/
theorem compare_matrix {ι κ : Type} [Fintype ι] [Fintype κ] [DecidableEq ι] [DecidableEq κ]
    {n m : ℕ} (e : ι ≃ Fin n) (f : κ ≃ Fin m) {i0 : ι} {k0 : κ}
    (he : (e i0 : ℕ) = 0) (hf : (f k0 : ℕ) = 0) {h g : ℕ → ℕ → ℝ} (hh : IsSym n h) (hg : IsSym m g)
    {H : Matrix ι ι ℝ} {G : Matrix κ κ ℝ}
    (hH : ∀ i j, h (e i) (e j) = H i j) (hG : ∀ k l, g (f k) (f l) = G k l)
    (J : Matrix ι κ ℝ) {Y : Matrix κ κ ℝ} {B : Matrix ι ι ℝ} (Y0 : Y.PosSemidef) (B0 : B.PosSemidef)
    (J0 : ∀ i, J i k0 = if i = i0 then 1 else 0)
    (Y1 : (1 - Jᵀ * J - Y).PosSemidef) (B1 : (H - J * (G * Jᵀ) + B).PosSemidef) :
    E0 m g ≤ E0 n h + 2 * (G * Yᵀ).trace + 2 * B.trace := by
  refine (E0_compare (J := unmat e f J) (e i0).pos (f k0).pos hh hg (isSym_unmat f Y0)
    (isSym_unmat e B0) (forall_lt_equiv e fun i => ?_) (psd_of_matrix f Y0 (unmat_apply _ _ _))
    (psd_of_matrix f Y1 fun k l => ?_) (psd_of_matrix e B0 (unmat_apply _ _ _))
    (psd_of_matrix e B1 fun i j => ?_)).trans_eq ?_
  --> i : ι  ⊢ unmat e f J (↑(e i)) 0 = if ↑(e i) = 0 then 1 else 0
  · have : (e i : ℕ) = 0 ↔ i = i0 := by rw [← he, Fin.val_inj, e.apply_eq_iff_eq]
    simp only [this, ← J0, ← unmat_apply e f J, hf]
  --> k l : κ
  --> ⊢ (if ↑(f k) = ↑(f l) then 1 else 0) - ∑ i ∈ Finset.range n, unmat e f J i ↑(f k) * unmat e f J i ↑(f l) - unmat f f Y ↑(f k) ↑(f l) = (1 - Jᵀ * J - Y) k l
  · simp [sum_range_equiv e, unmat_apply, Fin.val_inj, one_apply, mul_apply]
  --> i j : ι
  --> ⊢ h ↑(e i) ↑(e j) - sandwich m (unmat e f J) g ↑(e i) ↑(e j) + unmat e e B ↑(e i) ↑(e j) = (H - J * (G * Jᵀ) + B) i j
  · simp [sandwich, sum_range_equiv f, unmat_apply, hH, hG, mul_apply]
  --> ⊢ E0 n h + 2 * ∑ k ∈ Finset.range m, ∑ l ∈ Finset.range m, g k l * unmat f f Y k l + 2 * ∑ i ∈ Finset.range n, unmat e e B i i = …
  · simp [sum_range_equiv e, sum_range_equiv f, unmat_apply, hG, mul_apply, trace]

def starEquiv (m : ℕ) : Fin 1 ⊕ (Fin m ⊕ Fin m) ≃ Fin (2 * m + 1) :=
  (((Equiv.refl _).sumCongr finSumFinEquiv).trans finSumFinEquiv).trans (finCongr (by omega))

noncomputable def starMat {m : ℕ} (a b : Fin m → ℝ) :
    Matrix (Fin 1 ⊕ (Fin m ⊕ Fin m)) (Fin 1 ⊕ (Fin m ⊕ Fin m)) ℝ :=
  fromBlocks (-1) (replicateRow _ (Sum.elim b b)) (replicateCol _ (Sum.elim b b))
    (fromBlocks (diagonal a) 0 0 (-diagonal a))

theorem starH_equiv (m : ℕ) (a b : ℕ → ℝ) (i j) :
    starH m a b (starEquiv m i) (starEquiv m j) = starMat (fun k => a k) (fun k => b k) i j := by
  rcases i with i | i | i <;> rcases j with j | j | j <;>
    simp [starH, arrow, starEquiv, starMat, diagonal_apply, one_apply, Fin.ext_iff] <;> omega

/-- The half bath `(a', b')` can imitate `(a, b)` up to `η`, so it binds at least as well. -/
def Dom (η : ℝ) {m' m : ℕ} (a' b' : Fin m' → ℝ) (a b : Fin m → ℝ) : Prop :=
  ∃ (K : Matrix (Fin m) (Fin m') ℝ) (C : Matrix (Fin m) (Fin m) ℝ),
    (1 - Kᵀ * K).PosSemidef ∧ C.PosSemidef ∧ C.trace ≤ η ∧
    (diagonal a - K * diagonal a' * Kᵀ + C - η⁻¹ • vecMulVec (b - K *ᵥ b') (b - K *ᵥ b')).PosSemidef

/-- The ground energy of a star, less that of its bath. -/
noncomputable def binding (m : ℕ) (a b : ℕ → ℝ) : ℝ :=
  E0 (2 * m + 1) (starH m a b) + 2 * ∑ k ∈ Finset.range m, a k

theorem Dom.binding_le {η : ℝ} {m' m : ℕ} {a' b' a b : ℕ → ℝ} (hη : 0 < η)
    (H : Dom η (fun k : Fin m' => a' k) (fun k => b' k) (fun k : Fin m => a k) (fun k => b k)) :
    binding m' a' b' ≤ binding m a b + 6 * η := by
  have hH := starH_equiv m a b
  --> hH : ∀ (i j : Fin 1 ⊕ Fin m ⊕ Fin m), starH m a b ↑((starEquiv m) i) ↑((starEquiv m) j) = starMat (fun k => a ↑k) (fun k => b ↑k) i j
  have hG := starH_equiv m' a' b'
  --> hG : ∀ (i j : Fin 1 ⊕ Fin m' ⊕ Fin m'), starH m' a' b' ↑((starEquiv m') i) ↑((starEquiv m') j) = starMat (fun k => a' ↑k) (fun k => b' ↑k) i j
  simp only [binding, Finset.sum_range]
  --> ⊢ E0 (2 * m' + 1) (starH m' a' b') + 2 * ∑ i, a' ↑i ≤ E0 (2 * m + 1) (starH m a b) + 2 * ∑ i, a ↑i + 6 * η
  generalize (fun k : Fin m => a k) = A, (fun k : Fin m => b k) = v,
    (fun k : Fin m' => a' k) = A', (fun k : Fin m' => b' k) = v' at H hH hG ⊢
  --> A v : Fin m → ℝ;  A' v' : Fin m' → ℝ;  H : Dom η A' v' A v
  --> hH : ∀ (i j : Fin 1 ⊕ Fin m ⊕ Fin m), starH m a b ↑((starEquiv m) i) ↑((starEquiv m) j) = starMat A v i j
  --> hG : ∀ (i j : Fin 1 ⊕ Fin m' ⊕ Fin m'), starH m' a' b' ↑((starEquiv m') i) ↑((starEquiv m') j) = starMat A' v' i j
  --> ⊢ E0 (2 * m' + 1) (starH m' a' b') + 2 * Finset.univ.sum A' ≤ E0 (2 * m + 1) (starH m a b) + 2 * Finset.univ.sum A + 6 * η
  obtain ⟨K, C, hK, hC, tC, hR⟩ := H
  --> K : Matrix (Fin m) (Fin m') ℝ;  C : Matrix (Fin m) (Fin m) ℝ;  hK : (1 - Kᵀ * K).PosSemidef
  --> hC : C.PosSemidef;  tC : C.trace ≤ η
  --> hR : (diagonal A - K * diagonal A' * Kᵀ + C - η⁻¹ • vecMulVec (v - K *ᵥ v') (v - K *ᵥ v')).PosSemidef
  set r := v - K *ᵥ v' with hr
  refine (add_le_add_left (compare_matrix (starEquiv m) (starEquiv m') (i0 := .inl 0) (k0 := .inl 0)
    rfl rfl (starH_isSym _ _ _ _) (starH_isSym _ _ _ _) hH hG (fromBlocks 1 0 0 (fromBlocks K 0 0 K))
    (psd_blocks .zero (psd_blocks .zero hK))
    ((psd_outer (Sum.elim (fun _ => η) (Sum.elim 0 (-r))) hη).add
      (psd_blocks .zero (psd_blocks hC hR))) ?_ ?_ ?_) _).trans ?_
  --> ⊢ ∀ (i : Fin 1 ⊕ Fin m ⊕ Fin m), fromBlocks 1 0 0 (fromBlocks K 0 0 K) i (Sum.inl 0) = if i = Sum.inl 0 then 1 else 0
  · rintro (i | i) <;> simp [one_apply]
  --> ⊢ (1 - (fromBlocks 1 0 0 (fromBlocks K 0 0 K))ᵀ * fromBlocks 1 0 0 (fromBlocks K 0 0 K) - fromBlocks 0 0 0 (fromBlocks 0 0 0 (1 - Kᵀ * K))).PosSemidef
  · convert psd_blocks (.zero (n := Fin 1)) (psd_blocks hK (.zero (n := Fin m'))) using 1
    --> ⊢ … - … = fromBlocks 0 0 0 (fromBlocks (1 - Kᵀ * K) 0 0 0)
    simp only [fromBlocks_transpose, fromBlocks_multiply]
    --> ⊢ 1 - fromBlocks (1ᵀ * 1 + 0ᵀ * 0) (1ᵀ * 0 + 0ᵀ * fromBlocks K 0 0 K) (0ᵀ * 1 + fromBlocks Kᵀ 0ᵀ 0ᵀ Kᵀ * 0) (0ᵀ * 0 + fromBlocks (Kᵀ * K + 0ᵀ * 0) (Kᵀ * 0 + 0ᵀ * K) (0ᵀ * K + Kᵀ * 0) (0ᵀ * 0 + Kᵀ * K)) - … = …
    ext (i | i | i) (j | j | j) <;> simp [one_apply]
  --> ⊢ (starMat A v - fromBlocks 1 0 0 (fromBlocks K 0 0 K) * (starMat A' v' * (fromBlocks 1 0 0 (fromBlocks K 0 0 K))ᵀ) + (η⁻¹ • vecMulVec ((fun x => η) ⊕ᵥ (0 ⊕ᵥ -r)) ((fun x => η) ⊕ᵥ (0 ⊕ᵥ -r)) + fromBlocks 0 0 0 (fromBlocks C 0 0 (diagonal A - K * diagonal A' * Kᵀ + C - η⁻¹ • vecMulVec r r)))).PosSemidef
  · convert (psd_outer (Sum.elim (fun _ : Fin 1 => η) (Sum.elim r 0)) hη).add
      (psd_blocks .zero (psd_blocks hR hC)) using 1
    --> ⊢ … + … = η⁻¹ • vecMulVec ((fun x => η) ⊕ᵥ (r ⊕ᵥ 0)) ((fun x => η) ⊕ᵥ (r ⊕ᵥ 0)) + fromBlocks 0 0 0 (fromBlocks (diagonal A - K * diagonal A' * Kᵀ + C - η⁻¹ • vecMulVec r r) 0 0 C)
    simp only [starMat, fromBlocks_transpose, fromBlocks_multiply, transpose_zero, transpose_one,
      Matrix.mul_zero, Matrix.zero_mul, Matrix.mul_one, Matrix.one_mul, add_zero, zero_add,
      ← replicateRow_vecMul, ← replicateCol_mulVec, vecMul_fromBlocks, fromBlocks_mulVec,
      Matrix.neg_mul, Matrix.mul_neg, Matrix.mul_assoc, vecMul_transpose]
    generalize diagonal A = D, K * (diagonal A' * Kᵀ) = D'
    --> D D' : Matrix (Fin m) (Fin m) ℝ  ⊢ (long)
    ext (i | i | i) (j | j | j) <;> simp [vecMulVec_apply, hr] <;> field_simp <;> ring
  --> ⊢ E0 (2 * m + 1) (starH m a b) + 2 * (starMat A' v' * (fromBlocks 0 0 0 (fromBlocks 0 0 0 (1 - Kᵀ * K)))ᵀ).trace + 2 * (η⁻¹ • vecMulVec ((fun x => η) ⊕ᵥ (0 ⊕ᵥ -r)) ((fun x => η) ⊕ᵥ (0 ⊕ᵥ -r)) + fromBlocks 0 0 0 (fromBlocks C 0 0 (diagonal A - K * diagonal A' * Kᵀ + C - η⁻¹ • vecMulVec r r))).trace + 2 * Finset.univ.sum A' ≤ …
  · have tb {ι κ : Type} [Fintype ι] [Fintype κ] (P : Matrix ι ι ℝ) (Q R) (S : Matrix κ κ ℝ) :
        (fromBlocks P Q R S).trace = P.trace + S.trace := by simp [trace]
    have e : (diagonal A' * (Kᵀ * K)).trace = (K * diagonal A' * Kᵀ).trace := by
      rw [← Matrix.mul_assoc, trace_mul_cycle]
    have e2 : η⁻¹ * ((fun _ : Fin 1 => η) ⬝ᵥ fun _ => η) = η := by simp [dotProduct, hη.ne']
    --> e2 : (η⁻¹ * (fun x => η) ⬝ᵥ fun x => η) = η
    have e3 := trace_diagonal A
    --> e3 : (diagonal A).trace = ∑ i, A i
    have e4 := trace_diagonal A'
    --> e4 : (diagonal A').trace = ∑ i, A' i
    unfold starMat
    --> ⊢ E0 (2 * m + 1) (starH m a b) + 2 * (fromBlocks (-1) (replicateRow (Fin 1) (v' ⊕ᵥ v')) (replicateCol (Fin 1) (v' ⊕ᵥ v')) (fromBlocks (diagonal A') 0 0 (-diagonal A')) * …).trace + … + 2 * Finset.univ.sum A' ≤ …
    generalize diagonal A = D, diagonal A' = D' at *
    --> D : Matrix (Fin m) (Fin m) ℝ;  D' : Matrix (Fin m') (Fin m') ℝ
    --> hR : (D - K * D' * Kᵀ + C - η⁻¹ • vecMulVec r r).PosSemidef
    --> e : (D' * (Kᵀ * K)).trace = (K * D' * Kᵀ).trace;  e3 : D.trace = ∑ i, A i;  e4 : D'.trace = ∑ i, A' i
    --> ⊢ E0 (2 * m + 1) (starH m a b) + 2 * (fromBlocks (-1) (replicateRow (Fin 1) (v' ⊕ᵥ v')) (replicateCol (Fin 1) (v' ⊕ᵥ v')) (fromBlocks D' 0 0 (-D')) * …).trace + 2 * (… + fromBlocks 0 0 0 (fromBlocks C 0 0 (D - K * D' * Kᵀ + C - η⁻¹ • vecMulVec r r))).trace + 2 * Finset.univ.sum A' ≤ …
    simp [fromBlocks_transpose, fromBlocks_multiply, tb, Matrix.mul_sub, e]
    --> ⊢ E0 (2 * m + 1) (starH m a b) + 2 * ((K * D' * Kᵀ).trace - D'.trace) + 2 * (η⁻¹ * (((fun x => η) ⬝ᵥ fun x => η) + r ⬝ᵥ r) + (C.trace + (D.trace - (K * D' * Kᵀ).trace + C.trace - η⁻¹ * r ⬝ᵥ r))) + 2 * Finset.univ.sum A' ≤ …
    linarith

theorem dom_of_close {η : ℝ} (hη : 0 < η) {m' m : ℕ} {a' b' : Fin m' → ℝ} {a b : Fin m → ℝ}
    (K : Matrix (Fin m) (Fin m') ℝ) (h0 : (1 - Kᵀ * K).PosSemidef)
    (h1 : (diagonal a - K * diagonal a' * Kᵀ).PosSemidef)
    (h2 : (b - K *ᵥ b') ⬝ᵥ (b - K *ᵥ b') ≤ η ^ 2) : Dom η a' b' a b := by
  refine ⟨K, _, h0, psd_outer (b - K *ᵥ b') hη, ?_, by rwa [add_sub_cancel_right]⟩
  --> ⊢ (η⁻¹ • vecMulVec (b - K *ᵥ b') (b - K *ᵥ b')).trace ≤ η
  rwa [trace_smul, trace_vecMulVec, smul_eq_mul, inv_mul_le_iff₀ hη, ← sq]

theorem dom_upper {η : ℝ} (hη : 0 < η) {p m : ℕ} {e v : Fin p → ℝ} {a b : Fin m → ℝ}
    {Z : Matrix (Fin m) (Fin m) ℝ} {W : Matrix (Fin m) (Fin p) ℝ} (h0 : (Z * Zᵀ - W * Wᵀ).PosDef)
    (h1 : (Z * diagonal a * Zᵀ - W * diagonal e * Wᵀ
      - η⁻¹ • vecMulVec (W *ᵥ v - Z *ᵥ b) (W *ᵥ v - Z *ᵥ b)).PosDef) : Dom η e v a b := by
  obtain ⟨K, rfl, hK, c⟩ := exists_factor h0
  --> K : Matrix (Fin m) (Fin p) ℝ;  h0 : (Z * Zᵀ - Z * K * (Z * K)ᵀ).PosDef
  --> h1 : (Z * diagonal a * Zᵀ - Z * K * diagonal e * (Z * K)ᵀ - η⁻¹ • vecMulVec ((Z * K) *ᵥ v - Z *ᵥ b) ((Z * K) *ᵥ v - Z *ᵥ b)).PosDef
  --> hK : (1 - K * Kᵀ).PosSemidef
  --> c : ∀ (M : Matrix (Fin m) (Fin m) ℝ), (Z * M * Zᵀ).PosSemidef → M.PosSemidef
  refine ⟨K, 0, ?_, .zero, by simpa using hη.le, c _ ?_⟩
  --> ⊢ (1 - Kᵀ * K).PosSemidef
  · simpa using psd_dual (a := 1) (e := 1) (K := K) (by simp) (by simp) (by simpa using hK)
  --> ⊢ (Z * (diagonal a - K * diagonal e * Kᵀ + 0 - η⁻¹ • vecMulVec (b - K *ᵥ v) (b - K *ᵥ v)) * Zᵀ).PosSemidef
  · convert h1.posSemidef using 1
    --> ⊢ … * Zᵀ = Z * diagonal a * Zᵀ - Z * K * diagonal e * (Z * K)ᵀ - η⁻¹ • vecMulVec ((Z * K) *ᵥ v - Z *ᵥ b) ((Z * K) *ᵥ v - Z *ᵥ b)
    rw [← neg_sub (Z *ᵥ b), neg_vecMulVec, vecMulVec_neg, neg_neg]
    --> ⊢ … = … - η⁻¹ • vecMulVec (Z *ᵥ b - (Z * K) *ᵥ v) (Z *ᵥ b - (Z * K) *ᵥ v)
    simp only [Matrix.mul_sub, Matrix.sub_mul, add_zero, mul_vecMulVec, vecMulVec_mul,
      vecMul_transpose, mulVec_sub, mulVec_mulVec, transpose_mul, Matrix.mul_assoc, Matrix.smul_mul,
      Matrix.mul_smul]

theorem dom_lower {η : ℝ} (hη : 0 < η) {p m : ℕ} {e v : Fin p → ℝ} {a : Fin m → ℝ}
    (ha : ∀ i, 0 < a i) (he : ∀ k, 0 < e k) (i : Fin m)
    {Z : Matrix (Fin m) (Fin m) ℝ} {W : Matrix (Fin m) (Fin p) ℝ} (h0 : (Z * Zᵀ - W * Wᵀ).PosDef)
    (h1 : (Z * diagonal a⁻¹ * Zᵀ - W * diagonal e⁻¹ * Wᵀ).PosDef)
    (h2 : (v - W i) ⬝ᵥ (v - W i) ≤ η ^ 2) : Dom η a (Z i) e v := by
  obtain ⟨K, rfl, hK, c⟩ := exists_factor h0
  --> K : Matrix (Fin m) (Fin p) ℝ;  h0 : (Z * Zᵀ - Z * K * (Z * K)ᵀ).PosDef
  --> h1 : (Z * diagonal a⁻¹ * Zᵀ - Z * K * diagonal e⁻¹ * (Z * K)ᵀ).PosDef
  --> h2 : (v - (Z * K) i) ⬝ᵥ (v - (Z * K) i) ≤ η ^ 2;  hK : (1 - K * Kᵀ).PosSemidef
  --> c : ∀ (M : Matrix (Fin m) (Fin m) ℝ), (Z * M * Zᵀ).PosSemidef → M.PosSemidef
  refine dom_of_close hη Kᵀ hK (psd_dual ha he (c _ ?_)) ?_
  --> ⊢ (Z * (diagonal a⁻¹ - K * diagonal e⁻¹ * Kᵀ) * Zᵀ).PosSemidef
  · simpa only [Matrix.mul_sub, Matrix.sub_mul, transpose_mul, Matrix.mul_assoc] using h1.posSemidef
  --> ⊢ (v - Kᵀ *ᵥ Z i) ⬝ᵥ (v - Kᵀ *ᵥ Z i) ≤ η ^ 2
  · rwa [mulVec_transpose]

end AIM.Limit

end

section -- AIM.Limit.WireDefs


/-! The modes of the wire, and the closed forms of the integrals over its positive half. -/

namespace AIM.Limit

noncomputable section

/-- The wave number of mode `k < L`. The positive half is `k < L / 2`. -/
def theta (L k : ℕ) : ℝ := (k + 1) * (Real.pi / (L + 1))

/-- The energy of mode `k`. -/
def eps (L k : ℕ) : ℝ := 2 * Real.cos (theta L k)

/-- The amplitude of mode `k` on site 1. Its coupling to the impurity is `V * amp L k`. -/
def amp (L k : ℕ) : ℝ := Real.sqrt (2 / (L + 1)) * Real.sin (theta L k)

/-- `∫ θ in 0..π/2, 1 / (2 cos θ + x)`, for `0 < x ≠ 2`. -/
def Kc (x : ℝ) : ℝ :=
  if x < 2 then Real.log ((2 + Real.sqrt (4 - x * x)) / x) / Real.sqrt (4 - x * x)
  else Real.arctan (Real.sqrt (x * x - 4) / 2) / Real.sqrt (x * x - 4)

/-- `∫ dμ / (ε + x)`. -/
def Sc (x : ℝ) : ℝ := 9 * ((4 - x * x) * Kc x + x * Real.pi / 2 - 2) / (50 * Real.pi)

/-- `∫ dμ / (ε + x) ^ 2`. -/
def Tc (x : ℝ) : ℝ := 9 * (x * Kc x + 2 / x - Real.pi / 2) / (50 * Real.pi)

/-- `∫ dμ / ((ε + x i) * (ε + x l))`. -/
def G0 (x : ℕ → ℝ) (i l : ℕ) : ℝ :=
  if i = l then Tc (x i) else (Sc (x i) - Sc (x l)) / (x l - x i)

/-- `∫ ε dμ / ((ε + x i) * (ε + x l))`. -/
def G1 (x : ℕ → ℝ) (i l : ℕ) : ℝ := Sc (x (max i l)) - x (min i l) * G0 x i l

/-- `∫ ε ^ 2 dμ / ((ε + x i) * (ε + x l))`. -/
def G2 (x : ℕ → ℝ) (i l : ℕ) : ℝ := 9 / 50 - x i * Sc (x i) - x l * Sc (x l) + x i * x l * G0 x i l

/-- The poles are positive, increasing and different from 2. -/
structure Poles (m : ℕ) (x : ℕ → ℝ) : Prop where
  pos : ∀ i, i < m → 0 < x i
  ne_two : ∀ i, i < m → x i ≠ 2
  lt : ∀ i, i < m → ∀ l, l < i → x l < x i

end

end AIM.Limit

end

section -- AIM.Limit.Riemann


/-! Riemann sums over the positive half of the wire, and the antiderivative behind `Kc`. -/

namespace AIM.Limit

open Filter Topology Finset

theorem step_mem {L k : ℕ} (h : k ≤ L / 2) :
    (k : ℝ) * (Real.pi / (L + 1)) ∈ Set.Ico 0 (Real.pi / 2) := by
  have h2 : (2 * k : ℝ) ≤ L := by exact_mod_cast (by omega : 2 * k ≤ L)
  refine ⟨by positivity, ?_⟩
  --> ⊢ ↑k * (Real.pi / (↑L + 1)) < Real.pi / 2
  rw [← mul_div_assoc, div_lt_div_iff₀ (by positivity) two_pos]
  --> ⊢ ↑k * Real.pi * 2 < Real.pi * (↑L + 1)
  nlinarith [Real.pi_pos]

theorem theta_mem {L k : ℕ} (h : k < L / 2) : theta L k ∈ Set.Ico 0 (Real.pi / 2) := by
  simpa [theta] using step_mem (k := k + 1) h

theorem tendsto_step (c : ℝ) : Tendsto (fun L : ℕ => c / ((L : ℝ) + 1)) atTop (𝓝 0) := by
  simpa [div_eq_mul_inv] using (tendsto_one_div_add_atTop_nhds_zero_nat (𝕜 := ℝ)).const_mul c

theorem tendsto_last :
    Tendsto (fun L : ℕ => ((L / 2 : ℕ) : ℝ) * (Real.pi / (L + 1))) atTop (𝓝 (Real.pi / 2)) := by
  have h := (tendsto_step Real.pi).const_sub (Real.pi / 2)
  --> h : Tendsto (fun x => Real.pi / 2 - Real.pi / (↑x + 1)) atTop (𝓝 (Real.pi / 2 - 0))
  rw [sub_zero] at h
  --> h : Tendsto (fun x => Real.pi / 2 - Real.pi / (↑x + 1)) atTop (𝓝 (Real.pi / 2))
  refine tendsto_of_tendsto_of_tendsto_of_le_of_le h tendsto_const_nhds (fun L => ?_)
    fun L => (step_mem le_rfl).2.le
  --> L : ℕ  ⊢ Real.pi / 2 - Real.pi / (↑L + 1) ≤ ↑(L / 2) * (Real.pi / (↑L + 1))
  have h2 : (L : ℝ) ≤ 2 * ((L / 2 : ℕ) : ℝ) + 1 := by
    exact_mod_cast (by omega : L ≤ 2 * (L / 2) + 1)
  have hp : 0 < Real.pi / ((L : ℝ) + 1) := by positivity
  have e : Real.pi = ((L : ℝ) + 1) * (Real.pi / (L + 1)) := by field_simp
  dsimp only
  nlinarith

theorem riemann {f F : ℝ → ℝ} (hf : ContinuousOn f (Set.Icc 0 (Real.pi / 2)))
    (hF : ∀ t ∈ Set.Icc 0 (Real.pi / 2), HasDerivAt F (f t) t) :
    Tendsto (fun L : ℕ => ∑ k ∈ range (L / 2), Real.pi / (L + 1) * f (theta L k)) atTop
      (𝓝 (F (Real.pi / 2) - F 0)) := by
  have h1 := ((hF _ ⟨by positivity, le_rfl⟩).continuousAt.tendsto.comp tendsto_last).sub_const (F 0)
  --> h1 : Tendsto (fun x => (F ∘ fun L => ↑(L / 2) * (Real.pi / (↑L + 1))) x - F 0) atTop (𝓝 (F (Real.pi / 2) - F 0))
  refine h1.congr_dist (Metric.tendsto_nhds.2 fun ε hε => ?_)
  --> ε : ℝ;  hε : ε > 0
  --> ⊢ ∀ᶠ (x : ℕ) in atTop, dist (dist ((F ∘ fun L => ↑(L / 2) * (Real.pi / (↑L + 1))) x - F 0) (∑ k ∈ range (x / 2), Real.pi / (↑x + 1) * f (theta x k))) 0 < ε
  obtain ⟨δ, hδ, H⟩ := Metric.uniformContinuousOn_iff.1
    (isCompact_Icc.uniformContinuousOn_of_continuous hf) (ε / 2) (by positivity)
  --> δ : ℝ;  hδ : δ > 0
  --> H : ∀ x ∈ Set.Icc 0 (Real.pi / 2), ∀ y ∈ Set.Icc 0 (Real.pi / 2), dist x y < δ → dist (f x) (f y) < ε / 2
  filter_upwards [(tendsto_step Real.pi).eventually (gt_mem_nhds hδ)] with L hL
  --> L : ℕ;  hL : Real.pi / (↑L + 1) < δ
  --> ⊢ dist (dist (… L - F 0) (∑ k ∈ range (L / 2), Real.pi / (↑L + 1) * f (theta L k))) 0 < ε
  have hp : 0 < Real.pi / ((L : ℝ) + 1) := by positivity
  have hm := @step_mem L
  --> hm : ∀ {k : ℕ}, k ≤ L / 2 → ↑k * (Real.pi / (↑L + 1)) ∈ Set.Ico 0 (Real.pi / 2)
  simp only [Function.comp, theta, Real.dist_eq, sub_zero, abs_abs]
  --> ⊢ |F (↑(L / 2) * (Real.pi / (↑L + 1))) - F 0 - ∑ k ∈ range (L / 2), Real.pi / (↑L + 1) * f ((↑k + 1) * (Real.pi / (↑L + 1)))| < ε
  generalize Real.pi / ((L : ℝ) + 1) = h at *
  --> h : ℝ;  hL : h < δ;  hp : 0 < h;  hm : ∀ {k : ℕ}, k ≤ L / 2 → ↑k * h ∈ Set.Ico 0 (Real.pi / 2)
  --> ⊢ |F (↑(L / 2) * h) - F 0 - ∑ k ∈ range (L / 2), h * f ((↑k + 1) * h)| < ε
  have tel := Finset.sum_range_sub (fun k : ℕ => F (k * h)) (L / 2)
  --> tel : ∑ i ∈ range (L / 2), (F (↑(i + 1) * h) - F (↑i * h)) = F (↑(L / 2) * h) - F (↑0 * h)
  simp only [Nat.cast_zero, zero_mul] at tel
  --> tel : ∑ i ∈ range (L / 2), (F (↑(i + 1) * h) - F (↑i * h)) = F (↑(L / 2) * h) - F 0
  rw [← tel, ← sum_sub_distrib]
  --> ⊢ |∑ x ∈ range (L / 2), (F (↑(x + 1) * h) - F (↑x * h) - h * f ((↑x + 1) * h))| < ε
  refine (abs_sum_le_sum_abs _ _).trans_lt
    ((sum_le_card_nsmul _ _ (h * (ε / 2)) fun k hk => ?_).trans_lt ?_)
  --> k : ℕ;  hk : k ∈ range (L / 2)
  --> ⊢ |F (↑(k + 1) * h) - F (↑k * h) - h * f ((↑k + 1) * h)| ≤ h * (ε / 2)
  · have a := hm (mem_range.1 hk).le
    --> a : ↑k * h ∈ Set.Ico 0 (Real.pi / 2)
    have b := hm (k := k + 1) (mem_range.1 hk)
    --> b : ↑(k + 1) * h ∈ Set.Ico 0 (Real.pi / 2)
    push_cast at b ⊢
    --> b : (↑k + 1) * h ∈ Set.Ico 0 (Real.pi / 2)
    --> ⊢ |F ((↑k + 1) * h) - F (↑k * h) - h * f ((↑k + 1) * h)| ≤ h * (ε / 2)
    have sub : Set.Icc (k * h) ((k + 1) * h) ⊆ Set.Icc 0 (Real.pi / 2) :=
      Set.Icc_subset_Icc a.1 b.2.le
    obtain ⟨t, ht, e⟩ := exists_hasDerivAt_eq_slope F f (by linarith : k * h < (k + 1) * h)
      (fun t ht => (hF t (sub ht)).continuousAt.continuousWithinAt)
      fun t ht => hF t (sub (Set.Ioo_subset_Icc_self ht))
    --> t : ℝ;  ht : t ∈ Set.Ioo (↑k * h) ((↑k + 1) * h)
    --> e : f t = (F ((↑k + 1) * h) - F (↑k * h)) / ((↑k + 1) * h - ↑k * h)
    have d := H t (sub (Set.Ioo_subset_Icc_self ht)) _ (Set.Ico_subset_Icc_self b)
      (by rw [Real.dist_eq, abs_lt]; /-> ⊢ -δ < t - (↑k + 1) * h ∧ t - (↑k + 1) * h < δ -/ constructor <;> linarith [ht.1, ht.2])
    --> d : dist (f t) (f ((↑k + 1) * h)) < ε / 2
    rw [eq_div_iff (by linarith)] at e
    --> e : f t * ((↑k + 1) * h - ↑k * h) = F ((↑k + 1) * h) - F (↑k * h)
    rw [← e, show f t * ((k + 1) * h - k * h) - h * f ((k + 1) * h)
      = h * (f t - f ((k + 1) * h)) by ring, abs_mul, abs_of_pos hp]
    --> ⊢ h * |f t - f ((↑k + 1) * h)| ≤ h * (ε / 2)
    exact mul_le_mul_of_nonneg_left d.le hp.le
  --> ⊢ #(range (L / 2)) • (h * (ε / 2)) < ε
  · rw [card_range, nsmul_eq_mul]
    --> ⊢ ↑(L / 2) * (h * (ε / 2)) < ε
    nlinarith [(hm le_rfl).2, Real.pi_le_four]

/-- The Riemann sums, with the weights of the hybridisation. -/
theorem riemann_amp {g F : ℝ → ℝ} {c : ℝ} (hg : ∀ e, 0 ≤ e → ContinuousAt g e)
    (hF : ∀ t ∈ Set.Icc 0 (Real.pi / 2), HasDerivAt F (Real.sin t ^ 2 * g (2 * Real.cos t)) t)
    (hc : 18 * (F (Real.pi / 2) - F 0) / (25 * Real.pi) = c) :
    Tendsto (fun L => ∑ k ∈ range (L / 2), (3 / 5 * amp L k) ^ 2 * g (eps L k)) atTop (𝓝 c) := by
  have hf : ContinuousOn (fun t => Real.sin t ^ 2 * g (2 * Real.cos t))
      (Set.Icc 0 (Real.pi / 2)) := fun t ht =>
    have h0 : 0 ≤ Real.cos t := Real.cos_nonneg_of_mem_Icc ⟨by linarith [ht.1, Real.pi_pos], ht.2⟩
    (ContinuousAt.mul (by fun_prop) ((hg (2 * Real.cos t) (by positivity)).comp
      (f := fun t => 2 * Real.cos t) (by fun_prop))).continuousWithinAt
  rw [← hc]
  --> ⊢ Tendsto … atTop (𝓝 (18 * (F (Real.pi / 2) - F 0) / (25 * Real.pi)))
  refine (((riemann hf hF).const_mul 18).div_const (25 * Real.pi)).congr fun L => ?_
  --> L : ℕ
  --> ⊢ (18 * ∑ k ∈ range (L / 2), Real.pi / (↑L + 1) * (Real.sin (theta L k) ^ 2 * g (2 * Real.cos (theta L k)))) / (25 * Real.pi) = …
  rw [mul_sum, sum_div]
  --> ⊢ ∑ i ∈ range (L / 2), 18 * (Real.pi / (↑L + 1) * (Real.sin (theta L i) ^ 2 * g (2 * Real.cos (theta L i)))) / (25 * Real.pi) = …
  refine sum_congr rfl fun k _ => ?_
  --> k : ℕ;  x✝ : k ∈ range (L / 2)
  --> ⊢ 18 * (Real.pi / (↑L + 1) * (Real.sin (theta L k) ^ 2 * g (2 * Real.cos (theta L k)))) / (25 * Real.pi) = (3 / 5 * amp L k) ^ 2 * g (eps L k)
  rw [amp, eps, mul_pow, mul_pow, Real.sq_sqrt (by positivity)]
  --> ⊢ … = (3 / 5) ^ 2 * (2 / (↑L + 1) * Real.sin (theta L k) ^ 2) * g (2 * Real.cos (theta L k))
  field_simp
  --> ⊢ 18 * Real.sin (theta L k) ^ 2 * g (2 * Real.cos (theta L k)) * 5 ^ 2 = Real.sin (theta L k) ^ 2 * 2 * g (2 * Real.cos (theta L k)) * 25 * 3 ^ 2
  ring

theorem trig_nonneg {t : ℝ} (ht : t ∈ Set.Icc 0 (Real.pi / 2)) :
    0 ≤ Real.cos t ∧ 0 ≤ Real.sin t :=
  ⟨Real.cos_nonneg_of_mem_Icc ⟨by linarith [ht.1, Real.pi_pos], ht.2⟩,
    Real.sin_nonneg_of_nonneg_of_le_pi ht.1 (by linarith [ht.2, Real.pi_pos])⟩

theorem exists_primitive {x : ℝ} (hx : 0 < x) (h2 : x ≠ 2) :
    ∃ F : ℝ → ℝ, F 0 = 0 ∧ F (Real.pi / 2) = Kc x ∧
      ∀ t ∈ Set.Icc 0 (Real.pi / 2), HasDerivAt F (1 / (2 * Real.cos t + x)) t := by
  rcases lt_or_gt_of_ne h2 with h | h
  --> h : x < 2
  · have hp : 0 < 4 - x * x := by nlinarith
    have hs := Real.sqrt_pos.2 hp
    --> hs : 0 < √(4 - x * x)
    have e := Real.sq_sqrt hp.le
    --> e : √(4 - x * x) ^ 2 = 4 - x * x
    rw [Kc, if_pos h]
    --> ⊢ ∃ F, F 0 = 0 ∧ F (Real.pi / 2) = Real.log ((2 + √(4 - x * x)) / x) / √(4 - x * x) ∧ …
    generalize Real.sqrt (4 - x * x) = s at *
    --> s : ℝ;  hs : 0 < s;  e : s ^ 2 = 4 - x * x
    --> ⊢ ∃ F, F 0 = 0 ∧ F (Real.pi / 2) = Real.log ((2 + s) / x) / s ∧ …
    refine ⟨fun t => Real.log ((2 + x * Real.cos t + s * Real.sin t) / (2 * Real.cos t + x)) / s,
      by simp, by simp, fun t ht => ?_⟩
    --> t : ℝ;  ht : t ∈ Set.Icc 0 (Real.pi / 2)
    --> ⊢ HasDerivAt (fun t => Real.log ((2 + x * Real.cos t + s * Real.sin t) / (2 * Real.cos t + x)) / s) (1 / (2 * Real.cos t + x)) t
    obtain ⟨c0, s0⟩ := trig_nonneg ht
    --> c0 : 0 ≤ Real.cos t;  s0 : 0 ≤ Real.sin t
    have d1 := (((Real.hasDerivAt_cos t).const_mul x).const_add 2).fun_add
      ((Real.hasDerivAt_sin t).const_mul s)
    --> d1 : HasDerivAt (fun i => 2 + x * Real.cos i + s * Real.sin i) (x * -Real.sin t + s * Real.cos t) t
    have d2 := ((Real.hasDerivAt_cos t).const_mul 2).add_const x
    --> d2 : HasDerivAt (fun x_1 => 2 * Real.cos x_1 + x) (2 * -Real.sin t) t
    refine (((d1.fun_div d2 (by positivity)).log (by positivity)).div_const s).congr_deriv ?_
    --> ⊢ ((x * -Real.sin t + s * Real.cos t) * (2 * Real.cos t + x) - … * (2 * -Real.sin t)) / (2 * Real.cos t + x) ^ 2 / ((2 + x * Real.cos t + s * Real.sin t) / (2 * Real.cos t + x)) / s = 1 / (2 * Real.cos t + x)
    field_simp
    --> ⊢ (-(x * Real.sin t) + s * Real.cos t) * (Real.cos t * 2 + x) - -(Real.sin t * 2 * (2 + x * Real.cos t + Real.sin t * s)) = s * (2 + x * Real.cos t + Real.sin t * s)
    linear_combination 2 * s * Real.sin_sq_add_cos_sq t - Real.sin t * e
  --> h : 2 < x
  · have hp : 0 < x * x - 4 := by nlinarith
    have hs := Real.sqrt_pos.2 hp
    --> hs : 0 < √(x * x - 4)
    have e := Real.sq_sqrt hp.le
    --> e : √(x * x - 4) ^ 2 = x * x - 4
    rw [Kc, if_neg h.not_gt]
    --> ⊢ ∃ F, F 0 = 0 ∧ F (Real.pi / 2) = Real.arctan (√(x * x - 4) / 2) / √(x * x - 4) ∧ …
    generalize Real.sqrt (x * x - 4) = s at *
    --> s : ℝ;  hs : 0 < s;  e : s ^ 2 = x * x - 4
    --> ⊢ ∃ F, F 0 = 0 ∧ F (Real.pi / 2) = Real.arctan (s / 2) / s ∧ …
    refine ⟨fun t => Real.arctan (s * Real.sin t / (2 + x * Real.cos t)) / s,
      by simp, by simp, fun t ht => ?_⟩
    --> t : ℝ;  ht : t ∈ Set.Icc 0 (Real.pi / 2)
    --> ⊢ HasDerivAt (fun t => Real.arctan (s * Real.sin t / (2 + x * Real.cos t)) / s) (1 / (2 * Real.cos t + x)) t
    obtain ⟨c0, s0⟩ := trig_nonneg ht
    --> c0 : 0 ≤ Real.cos t;  s0 : 0 ≤ Real.sin t
    have d1 := (Real.hasDerivAt_sin t).const_mul s
    --> d1 : HasDerivAt (fun y => s * Real.sin y) (s * Real.cos t) t
    have d2 := ((Real.hasDerivAt_cos t).const_mul x).const_add 2
    --> d2 : HasDerivAt (fun x_1 => 2 + x * Real.cos x_1) (x * -Real.sin t) t
    refine ((d1.fun_div d2 (by positivity)).arctan.div_const s).congr_deriv ?_
    --> ⊢ 1 / (1 + … ^ 2) * ((s * Real.cos t * (2 + x * Real.cos t) - s * Real.sin t * (x * -Real.sin t)) / (2 + x * Real.cos t) ^ 2) / s = 1 / (2 * Real.cos t + x)
    field_simp
    --> ⊢ (Real.cos t * (2 + x * Real.cos t) - -(Real.sin t ^ 2 * x)) * (2 * Real.cos t + x) = (2 + x * Real.cos t) ^ 2 + s ^ 2 * Real.sin t ^ 2
    linear_combination (x * (2 * Real.cos t + x) - (x * x - 4)) * Real.sin_sq_add_cos_sq t
      - Real.sin t ^ 2 * e

end AIM.Limit

end

section -- AIM.Limit.Integrals


/-! The limits of the sums over the positive half of the wire. -/

namespace AIM.Limit

open Filter Topology Finset

theorem eps_pos {L k : ℕ} (h : k < L / 2) : 0 < eps L k :=
  mul_pos two_pos (Real.cos_pos_of_mem_Ioo
    ⟨by linarith [(theta_mem h).1, Real.pi_pos], (theta_mem h).2⟩)

theorem tendsto_mass :
    Tendsto (fun L => ∑ k ∈ range (L / 2), (3 / 5 * amp L k) ^ 2) atTop (𝓝 (9 / 50)) := by
  refine (riemann_amp (g := fun _ => 1) (F := fun t => (t - Real.sin t * Real.cos t) / 2)
    (fun _ _ => continuousAt_const) (fun t _ => ?_) ?_).congr (by simp)
  --> t : ℝ;  x✝ : t ∈ Set.Icc 0 (Real.pi / 2)
  --> ⊢ HasDerivAt (fun t => (t - Real.sin t * Real.cos t) / 2) (Real.sin t ^ 2 * 1) t
  · refine (((hasDerivAt_id' t).fun_sub
      ((Real.hasDerivAt_sin t).fun_mul (Real.hasDerivAt_cos t))).div_const 2).congr_deriv ?_
    --> ⊢ (1 - (Real.cos t * Real.cos t + Real.sin t * -Real.sin t)) / 2 = Real.sin t ^ 2 * 1
    linear_combination -Real.sin_sq_add_cos_sq t / 2
  --> ⊢ 18 * ((Real.pi / 2 - Real.sin (Real.pi / 2) * Real.cos (Real.pi / 2)) / 2 - (0 - Real.sin 0 * Real.cos 0) / 2) / (25 * Real.pi) = 9 / 50
  · simp only [Real.cos_pi_div_two, Real.sin_zero]
    --> ⊢ 18 * ((Real.pi / 2 - Real.sin (Real.pi / 2) * 0) / 2 - (0 - 0 * Real.cos 0) / 2) / (25 * Real.pi) = 9 / 50
    field_simp
    --> ⊢ 18 * (Real.pi - 2 * Real.sin (Real.pi / 2) * 0 - 2 * 0 * (1 - Real.cos 0)) * 50 = Real.pi * 2 ^ 2 * 25 * 9
    ring

theorem tendsto_S {x : ℝ} (hx : 0 < x) (h2 : x ≠ 2) :
    Tendsto (fun L => ∑ k ∈ range (L / 2), (3 / 5 * amp L k) ^ 2 / (eps L k + x)) atTop
      (𝓝 (Sc x)) := by
  obtain ⟨F, F0, F1, hF⟩ := exists_primitive hx h2
  --> F : ℝ → ℝ;  F0 : F 0 = 0;  F1 : F (Real.pi / 2) = Kc x
  --> hF : ∀ t ∈ Set.Icc 0 (Real.pi / 2), HasDerivAt F (1 / (2 * Real.cos t + x)) t
  refine (riemann_amp (g := fun e => 1 / (e + x))
    (F := fun t => ((4 - x * x) * F t + x * t - 2 * Real.sin t) / 4)
    (fun e he => by fun_prop (disch := positivity)) (fun t ht => ?_) ?_).congr
    (by simp only [mul_one_div, implies_true])
  --> t : ℝ;  ht : t ∈ Set.Icc 0 (Real.pi / 2)
  --> ⊢ HasDerivAt (fun t => ((4 - x * x) * F t + x * t - 2 * Real.sin t) / 4) (Real.sin t ^ 2 * (1 / (2 * Real.cos t + x))) t
  · have c0 := (trig_nonneg ht).1
    --> c0 : 0 ≤ Real.cos t
    refine (((((hF t ht).const_mul _).fun_add ((hasDerivAt_id' t).const_mul x)).fun_sub
      ((Real.hasDerivAt_sin t).const_mul 2)).div_const 4).congr_deriv ?_
    --> ⊢ ((4 - x * x) * (1 / (2 * Real.cos t + x)) + x * 1 - 2 * Real.cos t) / 4 = Real.sin t ^ 2 * (1 / (2 * Real.cos t + x))
    rw [Real.sin_sq]
    --> ⊢ … = (1 - Real.cos t ^ 2) * (1 / (2 * Real.cos t + x))
    field_simp
    --> ⊢ 4 - x ^ 2 + x * (2 * Real.cos t + x) - 2 * Real.cos t * (2 * Real.cos t + x) = 4 * (1 - Real.cos t ^ 2)
    ring
  --> ⊢ 18 * (((4 - x * x) * F (Real.pi / 2) + x * (Real.pi / 2) - 2 * Real.sin (Real.pi / 2)) / 4 - ((4 - x * x) * F 0 + x * 0 - 2 * Real.sin 0) / 4) / (25 * Real.pi) = Sc x
  · simp only [Real.sin_pi_div_two, Real.sin_zero, F0, F1, Sc]
    --> ⊢ 18 * (((4 - x * x) * Kc x + x * (Real.pi / 2) - 2 * 1) / 4 - ((4 - x * x) * 0 + x * 0 - 2 * 0) / 4) / (25 * Real.pi) = 9 * ((4 - x * x) * Kc x + x * Real.pi / 2 - 2) / (50 * Real.pi)
    field_simp
    --> ⊢ 18 * ((4 - x ^ 2) * Kc x * 2 + x * Real.pi - 2 ^ 2 - 2 * 0 * (4 - x ^ 2 + x - 2)) * 50 = 4 * ((4 - x ^ 2) * Kc x * 2 + x * Real.pi - 2 ^ 2) * 25 * 9
    ring

theorem tendsto_T {x : ℝ} (hx : 0 < x) (h2 : x ≠ 2) :
    Tendsto (fun L => ∑ k ∈ range (L / 2), (3 / 5 * amp L k) ^ 2 / ((eps L k + x) * (eps L k + x)))
      atTop (𝓝 (Tc x)) := by
  obtain ⟨F, F0, F1, hF⟩ := exists_primitive hx h2
  --> F : ℝ → ℝ;  F0 : F 0 = 0;  F1 : F (Real.pi / 2) = Kc x
  --> hF : ∀ t ∈ Set.Icc 0 (Real.pi / 2), HasDerivAt F (1 / (2 * Real.cos t + x)) t
  refine (riemann_amp (g := fun e => 1 / ((e + x) * (e + x)))
    (F := fun t => (x * F t + 2 * Real.sin t / (2 * Real.cos t + x) - t) / 4)
    (fun e he => by fun_prop (disch := positivity)) (fun t ht => ?_) ?_).congr
    (by simp only [mul_one_div, implies_true])
  --> t : ℝ;  ht : t ∈ Set.Icc 0 (Real.pi / 2)
  --> ⊢ HasDerivAt (fun t => (x * F t + 2 * Real.sin t / (2 * Real.cos t + x) - t) / 4) (Real.sin t ^ 2 * (1 / ((2 * Real.cos t + x) * (2 * Real.cos t + x)))) t
  · have c0 := (trig_nonneg ht).1
    --> c0 : 0 ≤ Real.cos t
    have d := ((Real.hasDerivAt_sin t).const_mul 2).fun_div
      (((Real.hasDerivAt_cos t).const_mul 2).add_const x) (by positivity)
    --> d : HasDerivAt (fun y => 2 * Real.sin y / (2 * Real.cos y + x)) ((2 * Real.cos t * (2 * Real.cos t + x) - 2 * Real.sin t * (2 * -Real.sin t)) / (2 * Real.cos t + x) ^ 2) t
    refine (((((hF t ht).const_mul x).fun_add d).fun_sub (hasDerivAt_id' t)).div_const 4).congr_deriv ?_
    --> ⊢ (x * (1 / (2 * Real.cos t + x)) + (2 * Real.cos t * (2 * Real.cos t + x) - 2 * Real.sin t * (2 * -Real.sin t)) / (2 * Real.cos t + x) ^ 2 - 1) / 4 = Real.sin t ^ 2 * …
    field_simp
    --> ⊢ x * (2 * Real.cos t + x) + 2 * (Real.cos t * (2 * Real.cos t + x) - -(2 * Real.sin t ^ 2)) - (2 * Real.cos t + x) ^ 2 = Real.sin t ^ 2 * 4
    ring
  --> ⊢ 18 * ((x * F (Real.pi / 2) + 2 * Real.sin (Real.pi / 2) / (2 * Real.cos (Real.pi / 2) + x) - Real.pi / 2) / 4 - (x * F 0 + 2 * Real.sin 0 / (2 * Real.cos 0 + x) - 0) / 4) / (25 * Real.pi) = Tc x
  · simp only [Real.sin_pi_div_two, Real.cos_pi_div_two, Real.sin_zero, F0, F1, Tc, mul_zero,
      zero_add, zero_div]
    --> ⊢ 18 * ((x * Kc x + 2 * 1 / x - Real.pi / 2) / 4 - (0 - 0) / 4) / (25 * Real.pi) = 9 * (x * Kc x + 2 / x - Real.pi / 2) / (50 * Real.pi)
    field_simp
    --> ⊢ 18 * (2 * (x ^ 2 * Kc x + 2) - x * Real.pi - x * 2 * 0 * (1 - 1)) * 50 = (2 * (x ^ 2 * Kc x + 2) - x * Real.pi) * 4 * 25 * 9
    ring

theorem Poles.ne {m i l : ℕ} {x : ℕ → ℝ} (hx : Poles m x) (hi : i < m) (hl : l < m) (h : i ≠ l) :
    x l - x i ≠ 0 := by
  rcases lt_or_gt_of_ne h with h | h
  --> h : i < l
  · exact (sub_pos.2 (hx.lt l hl i h)).ne'
  --> h : l < i
  · exact (sub_neg.2 (hx.lt i hi l h)).ne

theorem tendsto_G0 {m i l : ℕ} {x : ℕ → ℝ} (hx : Poles m x) (hi : i < m) (hl : l < m) :
    Tendsto (fun L => ∑ k ∈ range (L / 2),
      (3 / 5 * amp L k) ^ 2 / ((eps L k + x i) * (eps L k + x l))) atTop (𝓝 (G0 x i l)) := by
  have pi := hx.pos i hi
  --> pi : 0 < x i
  have pl := hx.pos l hl
  --> pl : 0 < x l
  unfold G0
  --> ⊢ Tendsto … atTop (𝓝 (if i = l then Tc (x i) else (Sc (x i) - Sc (x l)) / (x l - x i)))
  split_ifs with h
  --> h : i = l  ⊢ Tendsto … atTop (𝓝 (Tc (x i)))
  · subst h
    --> hl : i < m;  pl : 0 < x i
    --> ⊢ Tendsto (fun L => ∑ k ∈ range (L / 2), (3 / 5 * amp L k) ^ 2 / ((eps L k + x i) * (eps L k + x i))) atTop (𝓝 (Tc (x i)))
    exact tendsto_T pi (hx.ne_two i hi)
  --> h : ¬i = l  ⊢ Tendsto … atTop (𝓝 ((Sc (x i) - Sc (x l)) / (x l - x i)))
  · have ne := hx.ne hi hl h
    --> ne : x l - x i ≠ 0
    refine (((tendsto_S pi (hx.ne_two i hi)).sub (tendsto_S pl (hx.ne_two l hl))).div_const _).congr
      fun L => ?_
    --> L : ℕ
    --> ⊢ (∑ k ∈ range (L / 2), (3 / 5 * amp L k) ^ 2 / (eps L k + x i) - ∑ k ∈ range (L / 2), (3 / 5 * amp L k) ^ 2 / (eps L k + x l)) / (x l - x i) = …
    rw [← sum_sub_distrib, sum_div]
    --> ⊢ ∑ i_1 ∈ range (L / 2), ((3 / 5 * amp L i_1) ^ 2 / (eps L i_1 + x i) - (3 / 5 * amp L i_1) ^ 2 / (eps L i_1 + x l)) / (x l - x i) = …
    refine sum_congr rfl fun k hk => ?_
    --> k : ℕ;  hk : k ∈ range (L / 2)
    --> ⊢ ((3 / 5 * amp L k) ^ 2 / (eps L k + x i) - (3 / 5 * amp L k) ^ 2 / (eps L k + x l)) / (x l - x i) = …
    have := eps_pos (mem_range.1 hk)
    --> this : 0 < eps L k
    field_simp
    --> ⊢ amp L k ^ 2 * (eps L k + x l - (eps L k + x i)) = amp L k ^ 2 * (x l - x i)
    ring

theorem tendsto_G1 {m i l : ℕ} {x : ℕ → ℝ} (hx : Poles m x) (hi : i < m) (hl : l < m) :
    Tendsto (fun L => ∑ k ∈ range (L / 2),
      (3 / 5 * amp L k) ^ 2 * eps L k / ((eps L k + x i) * (eps L k + x l))) atTop
      (𝓝 (G1 x i l)) := by
  have pi := hx.pos i hi
  --> pi : 0 < x i
  have pl := hx.pos l hl
  --> pl : 0 < x l
  refine ((tendsto_S (hx.pos _ (max_lt hi hl)) (hx.ne_two _ (max_lt hi hl))).sub
    ((tendsto_G0 hx hi hl).const_mul (x (min i l)))).congr fun L => ?_
  --> L : ℕ
  --> ⊢ ∑ k ∈ range (L / 2), (3 / 5 * amp L k) ^ 2 / (eps L k + x (max i l)) - x (min i l) * ∑ k ∈ range (L / 2), (3 / 5 * amp L k) ^ 2 / ((eps L k + x i) * (eps L k + x l)) = …
  rw [mul_sum, ← sum_sub_distrib]
  --> ⊢ ∑ x_1 ∈ range (L / 2), ((3 / 5 * amp L x_1) ^ 2 / (eps L x_1 + x (max i l)) - x (min i l) * ((3 / 5 * amp L x_1) ^ 2 / ((eps L x_1 + x i) * (eps L x_1 + x l)))) = …
  refine sum_congr rfl fun k hk => ?_
  --> k : ℕ;  hk : k ∈ range (L / 2)
  --> ⊢ (3 / 5 * amp L k) ^ 2 / (eps L k + x (max i l)) - x (min i l) * ((3 / 5 * amp L k) ^ 2 / ((eps L k + x i) * (eps L k + x l))) = …
  have := eps_pos (mem_range.1 hk)
  --> this : 0 < eps L k
  rcases le_total i l with h | h
  --> h : i ≤ l
  · rw [max_eq_right h, min_eq_left h]
    --> ⊢ (3 / 5 * amp L k) ^ 2 / (eps L k + x l) - x i * … = …
    field_simp
    --> ⊢ amp L k ^ 2 * (eps L k + x i - x i) = amp L k ^ 2 * eps L k
    ring
  --> h : l ≤ i
  · rw [max_eq_left h, min_eq_right h]
    --> ⊢ (3 / 5 * amp L k) ^ 2 / (eps L k + x i) - x l * … = …
    field_simp
    --> ⊢ amp L k ^ 2 * (eps L k + x l - x l) = amp L k ^ 2 * eps L k
    ring

theorem tendsto_G2 {m i l : ℕ} {x : ℕ → ℝ} (hx : Poles m x) (hi : i < m) (hl : l < m) :
    Tendsto (fun L => ∑ k ∈ range (L / 2),
      (3 / 5 * amp L k) ^ 2 * eps L k ^ 2 / ((eps L k + x i) * (eps L k + x l))) atTop
      (𝓝 (G2 x i l)) := by
  have pi := hx.pos i hi
  --> pi : 0 < x i
  have pl := hx.pos l hl
  --> pl : 0 < x l
  refine (((tendsto_mass.sub ((tendsto_S pi (hx.ne_two i hi)).const_mul (x i))).sub
    ((tendsto_S pl (hx.ne_two l hl)).const_mul (x l))).add
    ((tendsto_G0 hx hi hl).const_mul (x i * x l))).congr fun L => ?_
  --> L : ℕ
  --> ⊢ ∑ k ∈ range (L / 2), (3 / 5 * amp L k) ^ 2 - x i * ∑ k ∈ range (L / 2), (3 / 5 * amp L k) ^ 2 / (eps L k + x i) - x l * ∑ k ∈ range (L / 2), (3 / 5 * amp L k) ^ 2 / (eps L k + x l) + x i * x l * ∑ k ∈ range (L / 2), (3 / 5 * amp L k) ^ 2 / ((eps L k + x i) * (eps L k + x l)) = …
  rw [mul_sum, mul_sum, mul_sum, ← sum_sub_distrib, ← sum_sub_distrib, ← sum_add_distrib]
  --> ⊢ ∑ x_1 ∈ range (L / 2), ((3 / 5 * amp L x_1) ^ 2 - x i * ((3 / 5 * amp L x_1) ^ 2 / (eps L x_1 + x i)) - x l * ((3 / 5 * amp L x_1) ^ 2 / (eps L x_1 + x l)) + x i * x l * ((3 / 5 * amp L x_1) ^ 2 / ((eps L x_1 + x i) * (eps L x_1 + x l)))) = …
  refine sum_congr rfl fun k hk => ?_
  --> k : ℕ;  hk : k ∈ range (L / 2)
  --> ⊢ (3 / 5 * amp L k) ^ 2 - x i * ((3 / 5 * amp L k) ^ 2 / (eps L k + x i)) - x l * ((3 / 5 * amp L k) ^ 2 / (eps L k + x l)) + x i * x l * ((3 / 5 * amp L k) ^ 2 / ((eps L k + x i) * (eps L k + x l))) = …
  have := eps_pos (mem_range.1 hk)
  --> this : 0 < eps L k
  field_simp
  --> ⊢ amp L k ^ 2 * ((eps L k + x i - x i) * (eps L k + x l) - (eps L k + x i) * x l + x i * x l) = amp L k ^ 2 * eps L k ^ 2
  ring

end AIM.Limit

end

section -- AIM.Limit.Sine


/-! The sine transform turns the wire into a star. -/

namespace AIM.Limit.Sine

open Finset

noncomputable section

theorem sum_cos {N : ℕ} {m : ℤ} (h0 : m ≠ 0) (h1 : -(2 * N) < m) (h2 : m < 2 * N) :
    ∑ j ∈ range N, Real.cos (j * (m * (Real.pi / N))) = (1 - Real.cos (m * Real.pi)) / 2 := by
  have hN : (0 : ℝ) < N := by exact_mod_cast (by omega : 0 < N)
  have hp : 0 < Real.pi / N := by positivity
  have e : N * (Real.pi / N) = Real.pi := by field_simp
  have h0' : (m : ℝ) ≠ 0 := by exact_mod_cast h0
  have h1' : -(2 * N) < (m : ℝ) := by exact_mod_cast h1
  have h2' : (m : ℝ) < 2 * N := by exact_mod_cast h2
  have hs : Real.sin (m * (Real.pi / N) / 2) ≠ 0 := by
    rw [Ne, Real.sin_eq_zero_iff_of_lt_of_lt (by nlinarith) (by nlinarith)]
    --> ⊢ ¬↑m * (Real.pi / ↑N) / 2 = 0
    positivity
  have e2 : N * (m * (Real.pi / N)) = m * Real.pi := by linear_combination m * e
  generalize m * (Real.pi / N) = φ at *
  --> φ : ℝ;  hs : Real.sin (φ / 2) ≠ 0;  e2 : ↑N * φ = ↑m * Real.pi
  --> ⊢ ∑ j ∈ range N, Real.cos (↑j * φ) = (1 - Real.cos (↑m * Real.pi)) / 2
  have tel := sum_range_sub (fun j : ℕ => Real.sin (j * φ - φ / 2)) N
  --> tel : ∑ i ∈ range N, (Real.sin (↑(i + 1) * φ - φ / 2) - Real.sin (↑i * φ - φ / 2)) = Real.sin (↑N * φ - φ / 2) - Real.sin (↑0 * φ - φ / 2)
  have step (j : ℕ) : Real.sin ((j + 1 : ℕ) * φ - φ / 2) - Real.sin (j * φ - φ / 2)
      = 2 * Real.sin (φ / 2) * Real.cos (j * φ) := by
    rw [show (j + 1 : ℕ) * φ - φ / 2 = j * φ + φ / 2 by push_cast; ring, Real.sin_add, Real.sin_sub]
    --> ⊢ Real.sin (↑j * φ) * Real.cos (φ / 2) + Real.cos (↑j * φ) * Real.sin (φ / 2) - (Real.sin (↑j * φ) * Real.cos (φ / 2) - Real.cos (↑j * φ) * Real.sin (φ / 2)) = …
    ring
  simp only [step, ← mul_sum] at tel
  --> tel : 2 * Real.sin (φ / 2) * ∑ i ∈ range N, Real.cos (↑i * φ) = …
  rw [e2, Real.sin_sub, Real.sin_int_mul_pi, Nat.cast_zero, zero_mul, zero_mul, zero_sub, zero_sub,
    Real.sin_neg] at tel
  --> tel : … = -(Real.cos (↑m * Real.pi) * Real.sin (φ / 2)) - -Real.sin (φ / 2)
  apply mul_left_cancel₀ hs
  --> ⊢ Real.sin (φ / 2) * ∑ j ∈ range N, Real.cos (↑j * φ) = Real.sin (φ / 2) * ((1 - Real.cos (↑m * Real.pi)) / 2)
  linear_combination tel / 2

theorem sum_sin_mul_sin {N a b : ℕ} (ha : a < N) (hb : b < N) :
    ∑ j ∈ range N, Real.sin (j * (a * (Real.pi / N))) * Real.sin (j * (b * (Real.pi / N)))
      = if a = b ∧ a ≠ 0 then (N : ℝ) / 2 else 0 := by
  rcases eq_or_ne a 0 with rfl | a0
  --> ha : 0 < N
  --> ⊢ ∑ j ∈ range N, Real.sin (↑j * (↑0 * (Real.pi / ↑N))) * … = if 0 = b ∧ 0 ≠ 0 then ↑N / 2 else 0
  · simp
  --> a0 : a ≠ 0
  have step (j : ℕ) : Real.sin (j * (a * (Real.pi / N))) * Real.sin (j * (b * (Real.pi / N)))
      = (Real.cos (j * ((a - b : ℤ) * (Real.pi / N)))
        - Real.cos (j * ((a + b : ℤ) * (Real.pi / N)))) / 2 := by
    push_cast
    --> ⊢ … = (Real.cos (↑j * ((↑a - ↑b) * (Real.pi / ↑N))) - Real.cos (↑j * ((↑a + ↑b) * (Real.pi / ↑N)))) / 2
    rw [sub_mul, add_mul, mul_sub, mul_add, Real.cos_sub, Real.cos_add]
    --> ⊢ … = (Real.cos (↑j * (↑a * (Real.pi / ↑N))) * Real.cos (↑j * (↑b * (Real.pi / ↑N))) + Real.sin (↑j * (↑a * (Real.pi / ↑N))) * Real.sin (↑j * (↑b * (Real.pi / ↑N))) - (Real.cos (↑j * (↑a * (Real.pi / ↑N))) * Real.cos (↑j * (↑b * (Real.pi / ↑N))) - Real.sin (↑j * (↑a * (Real.pi / ↑N))) * Real.sin (↑j * (↑b * (Real.pi / ↑N))))) / 2
    ring
  simp only [step, ← sum_div, sum_sub_distrib]
  --> ⊢ (∑ x ∈ range N, Real.cos (↑x * (↑(↑a - ↑b) * (Real.pi / ↑N))) - ∑ x ∈ range N, Real.cos (↑x * (↑(↑a + ↑b) * (Real.pi / ↑N)))) / 2 = if a = b ∧ a ≠ 0 then ↑N / 2 else 0
  rw [sum_cos (m := a + b) (by omega) (by omega) (by omega)]
  --> ⊢ (… - (1 - Real.cos (↑(↑a + ↑b) * Real.pi)) / 2) / 2 = if a = b ∧ a ≠ 0 then ↑N / 2 else 0
  rcases eq_or_ne a b with rfl | ab
  --> hb : a < N
  --> step : ∀ (j : ℕ), … * Real.sin (↑j * (↑a * (Real.pi / ↑N))) = (Real.cos (↑j * (↑(↑a - ↑a) * (Real.pi / ↑N))) - Real.cos (↑j * (↑(↑a + ↑a) * (Real.pi / ↑N)))) / 2
  --> ⊢ (∑ x ∈ range N, Real.cos (↑x * (↑(↑a - ↑a) * (Real.pi / ↑N))) - (1 - Real.cos (↑(↑a + ↑a) * Real.pi)) / 2) / 2 = if a = a ∧ a ≠ 0 then ↑N / 2 else 0
  · rw [show (a + a : ℤ) * Real.pi = a * (2 * Real.pi) by push_cast; /-> ⊢ (↑a + ↑a) * Real.pi = ↑a * (2 * Real.pi) -/ ring]
    --> ⊢ (… - (1 - Real.cos (↑a * (2 * Real.pi))) / 2) / 2 = if a = a ∧ a ≠ 0 then ↑N / 2 else 0
    simp [a0]
  --> ab : a ≠ b
  · rw [sum_cos (m := a - b) (by omega) (by omega) (by omega)]
    --> ⊢ ((1 - Real.cos (↑(↑a - ↑b) * Real.pi)) / 2 - …) / 2 = if a = b ∧ a ≠ 0 then ↑N / 2 else 0
    push_cast
    --> ⊢ ((1 - Real.cos ((↑a - ↑b) * Real.pi)) / 2 - (1 - Real.cos ((↑a + ↑b) * Real.pi)) / 2) / 2 = if a = b ∧ a ≠ 0 then ↑N / 2 else 0
    simp [ab, sub_mul, add_mul, Real.cos_sub, Real.cos_add]

/-- The amplitude on site `i` of the mode with wave number `k π / N`. -/
def mode (N i k : ℕ) : ℝ := (-1) ^ i * (Real.sqrt (2 / N) * Real.sin (i * (k * (Real.pi / N))))

theorem mode_cols {N a b : ℕ} (ha : a < N) (hb : b < N) :
    ∑ j ∈ range N, mode N j a * mode N j b = if a = b ∧ a ≠ 0 then 1 else 0 := by
  have hN : (0 : ℝ) < N := by exact_mod_cast (by omega : 0 < N)
  have step (j : ℕ) : mode N j a * mode N j b = ((-1) * (-1)) ^ j * Real.sqrt (2 / N) ^ 2 *
      (Real.sin (j * (a * (Real.pi / N))) * Real.sin (j * (b * (Real.pi / N)))) := by
    rw [mode, mode, mul_pow]
    --> ⊢ (-1) ^ j * (√(2 / ↑N) * …) * ((-1) ^ j * (√(2 / ↑N) * …)) = (-1) ^ j * (-1) ^ j * √(2 / ↑N) ^ 2 * (Real.sin (↑j * (↑a * (Real.pi / ↑N))) * Real.sin (↑j * (↑b * (Real.pi / ↑N))))
    ring
  simp only [step, neg_mul_neg, one_mul, one_pow, ← mul_sum]
  --> ⊢ √(2 / ↑N) ^ 2 * ∑ i ∈ range N, Real.sin (↑i * (↑a * (Real.pi / ↑N))) * Real.sin (↑i * (↑b * (Real.pi / ↑N))) = if a = b ∧ a ≠ 0 then 1 else 0
  rw [sum_sin_mul_sin ha hb, Real.sq_sqrt (by positivity)]
  --> ⊢ (2 / ↑N * if a = b ∧ a ≠ 0 then ↑N / 2 else 0) = if a = b ∧ a ≠ 0 then 1 else 0
  split_ifs
  --> h✝ : a = b ∧ a ≠ 0  ⊢ 2 / ↑N * (↑N / 2) = 1
  · field_simp
  --> h✝ : ¬(a = b ∧ a ≠ 0)  ⊢ 2 / ↑N * 0 = 0
  · simp

theorem mode_swap (N i k : ℕ) : mode N i k = (-1) ^ i * (-1) ^ k * mode N k i := by
  rw [mode, mode, mul_left_comm (i : ℝ), mul_assoc, ← mul_assoc ((-1) ^ k), ← mul_pow]
  --> ⊢ (-1) ^ i * (√(2 / ↑N) * Real.sin (↑k * (↑i * (Real.pi / ↑N)))) = (-1) ^ i * ((-1 * -1) ^ k * (√(2 / ↑N) * Real.sin (↑k * (↑i * (Real.pi / ↑N)))))
  simp

theorem mode_rows {N a b : ℕ} (ha : a < N) (hb : b < N) :
    ∑ j ∈ range N, mode N a j * mode N b j = if a = b ∧ a ≠ 0 then 1 else 0 := by
  have step (j : ℕ) : mode N a j * mode N b j
      = ((-1) * (-1)) ^ j * ((-1) ^ a * (-1) ^ b) * (mode N j a * mode N j b) := by
    rw [mode_swap N a, mode_swap N b, mul_pow]
    --> ⊢ (-1) ^ a * (-1) ^ j * mode N j a * ((-1) ^ b * (-1) ^ j * mode N j b) = (-1) ^ j * (-1) ^ j * ((-1) ^ a * (-1) ^ b) * (mode N j a * mode N j b)
    ring
  simp only [step, neg_mul_neg, one_mul, one_pow, ← mul_sum]
  --> ⊢ (-1) ^ a * (-1) ^ b * ∑ i ∈ range N, mode N i a * mode N i b = if a = b ∧ a ≠ 0 then 1 else 0
  rw [mode_cols ha hb]
  --> ⊢ ((-1) ^ a * (-1) ^ b * if a = b ∧ a ≠ 0 then 1 else 0) = if a = b ∧ a ≠ 0 then 1 else 0
  split_ifs with h
  --> h : a = b ∧ a ≠ 0  ⊢ (-1) ^ a * (-1) ^ b * 1 = 1
  · simp [h.1, ← mul_pow]
  --> h : ¬(a = b ∧ a ≠ 0)  ⊢ (-1) ^ a * (-1) ^ b * 0 = 0
  · simp

theorem mode_rec (N i k : ℕ) :
    -mode N i k - mode N (i + 2) k = mode N (i + 1) k * (2 * Real.cos (k * (Real.pi / N))) := by
  simp only [mode]
  --> ⊢ -((-1) ^ i * (√(2 / ↑N) * Real.sin (↑i * (↑k * (Real.pi / ↑N))))) - (-1) ^ (i + 2) * (√(2 / ↑N) * Real.sin (↑(i + 2) * (↑k * (Real.pi / ↑N)))) = (-1) ^ (i + 1) * (√(2 / ↑N) * Real.sin (↑(i + 1) * (↑k * (Real.pi / ↑N)))) * …
  generalize k * (Real.pi / N) = φ
  --> φ : ℝ
  --> ⊢ -((-1) ^ i * (√(2 / ↑N) * Real.sin (↑i * φ))) - (-1) ^ (i + 2) * (√(2 / ↑N) * Real.sin (↑(i + 2) * φ)) = (-1) ^ (i + 1) * (√(2 / ↑N) * Real.sin (↑(i + 1) * φ)) * (2 * Real.cos φ)
  rw [show i * φ = (i + 1 : ℕ) * φ - φ by push_cast; /-> ⊢ ↑i * φ = (↑i + 1) * φ - φ -/ ring,
    show (i + 2 : ℕ) * φ = (i + 1 : ℕ) * φ + φ by push_cast; ring, Real.sin_add, Real.sin_sub]
  --> ⊢ -((-1) ^ i * (√(2 / ↑N) * (Real.sin (↑(i + 1) * φ) * Real.cos φ - Real.cos (↑(i + 1) * φ) * Real.sin φ))) - (-1) ^ (i + 2) * (√(2 / ↑N) * (Real.sin (↑(i + 1) * φ) * Real.cos φ + Real.cos (↑(i + 1) * φ) * Real.sin φ)) = …
  ring

theorem mode_zero_left (N k : ℕ) : mode N 0 k = 0 := by simp [mode]

theorem mode_zero_right (N i : ℕ) : mode N i 0 = 0 := by simp [mode]

theorem mode_last (N k : ℕ) : mode N N k = 0 := by
  rcases Nat.eq_zero_or_pos N with rfl | h
  --> ⊢ mode 0 0 k = 0
  · exact mode_zero_left _ _
  --> h : N > 0
  · rw [mode, show N * (k * (Real.pi / N)) = k * Real.pi by field_simp]
    --> ⊢ (-1) ^ N * (√(2 / ↑N) * Real.sin (↑k * Real.pi)) = 0
    simp

/-- The impurity, coupled by `v i` to an orbital of energy `e i` for each `0 < i`. -/
def arr (e v : ℕ → ℝ) (i j : ℕ) : ℝ :=
  if i = 0 then (if j = 0 then -1 else v j) else if j = 0 then v i else if i = j then e i else 0

theorem arr_comm (e v : ℕ → ℝ) (i j : ℕ) : arr e v i j = arr e v j i := by
  unfold arr
  --> ⊢ (if i = 0 then if j = 0 then -1 else v j else if j = 0 then v i else if i = j then e i else 0) = if j = 0 then if i = 0 then -1 else v i else if i = 0 then v j else if j = i then e j else 0
  grind

theorem wire_comm (V : ℝ) (i j : ℕ) : wire V i j = wire V j i := by
  unfold wire chain
  --> ⊢ (if i = j then (fun i => if i = 0 then -1 else 0) i else if i + 1 = j then (fun i => if i = 0 then -V else -1) i else if j + 1 = i then (fun i => if i = 0 then -V else -1) j else 0) = if j = i then (fun i => if i = 0 then -1 else 0) j else if j + 1 = i then (fun i => if i = 0 then -V else -1) j else if i + 1 = j then (fun i => if i = 0 then -V else -1) i else 0
  grind

/-- `O` is orthogonal, fixes the impurity, and `h O = O g`. -/
structure Similar (n : ℕ) (h g O : ℕ → ℕ → ℝ) : Prop where
  col0 : ∀ i, i < n → O i 0 = if i = 0 then 1 else 0
  row0 : ∀ i, i < n → O 0 i = if i = 0 then 1 else 0
  cols : ∀ k, k < n → ∀ l, l < n → ∑ i ∈ range n, O i k * O i l = if k = l then 1 else 0
  rows : ∀ k, k < n → ∀ l, l < n → ∑ i ∈ range n, O k i * O l i = if k = l then 1 else 0
  comm : ∀ i, i < n → ∀ k, k < n → ∑ j ∈ range n, h i j * O j k = ∑ l ∈ range n, O i l * g l k

def transform (N i k : ℕ) : ℝ := (if i = 0 ∧ k = 0 then 1 else 0) + mode N i k

theorem transform_cols {L a b : ℕ} (ha : a < L + 1) (hb : b < L + 1) :
    ∑ j ∈ range (L + 1), transform (L + 1) j a * transform (L + 1) j b = if a = b then 1 else 0 := by
  have h := mode_cols ha hb
  --> h : ∑ j ∈ range (L + 1), mode (L + 1) j a * mode (L + 1) j b = if a = b ∧ a ≠ 0 then 1 else 0
  rw [sum_range_succ'] at h ⊢
  --> h : ∑ k ∈ range L, mode (L + 1) (k + 1) a * mode (L + 1) (k + 1) b + mode (L + 1) 0 a * mode (L + 1) 0 b = if a = b ∧ a ≠ 0 then 1 else 0
  --> ⊢ ∑ k ∈ range L, transform (L + 1) (k + 1) a * transform (L + 1) (k + 1) b + transform (L + 1) 0 a * transform (L + 1) 0 b = if a = b then 1 else 0
  simp only [transform, mode_zero_left, Nat.succ_ne_zero, false_and, if_false, zero_add, add_zero,
    mul_zero, true_and] at h ⊢
  --> h : ∑ k ∈ range L, mode (L + 1) (k + 1) a * mode (L + 1) (k + 1) b = if a = b ∧ a ≠ 0 then 1 else 0
  --> ⊢ (∑ x ∈ range L, mode (L + 1) (x + 1) a * mode (L + 1) (x + 1) b + (if a = 0 then 1 else 0) * if b = 0 then 1 else 0) = if a = b then 1 else 0
  rw [h]
  --> ⊢ ((if a = b ∧ a ≠ 0 then 1 else 0) + …) = if a = b then 1 else 0
  grind

theorem transform_rows {L a b : ℕ} (ha : a < L + 1) (hb : b < L + 1) :
    ∑ j ∈ range (L + 1), transform (L + 1) a j * transform (L + 1) b j = if a = b then 1 else 0 := by
  have h := mode_rows ha hb
  --> h : ∑ j ∈ range (L + 1), mode (L + 1) a j * mode (L + 1) b j = if a = b ∧ a ≠ 0 then 1 else 0
  rw [sum_range_succ'] at h ⊢
  --> h : ∑ k ∈ range L, mode (L + 1) a (k + 1) * mode (L + 1) b (k + 1) + mode (L + 1) a 0 * mode (L + 1) b 0 = if a = b ∧ a ≠ 0 then 1 else 0
  --> ⊢ ∑ k ∈ range L, transform (L + 1) a (k + 1) * transform (L + 1) b (k + 1) + transform (L + 1) a 0 * transform (L + 1) b 0 = if a = b then 1 else 0
  simp only [transform, mode_zero_right, Nat.succ_ne_zero, and_false, if_false, zero_add, add_zero,
    mul_zero, and_true] at h ⊢
  --> h : ∑ k ∈ range L, mode (L + 1) a (k + 1) * mode (L + 1) b (k + 1) = if a = b ∧ a ≠ 0 then 1 else 0
  --> ⊢ (∑ x ∈ range L, mode (L + 1) a (x + 1) * mode (L + 1) b (x + 1) + (if a = 0 then 1 else 0) * if b = 0 then 1 else 0) = if a = b then 1 else 0
  rw [h]
  --> ⊢ ((if a = b ∧ a ≠ 0 then 1 else 0) + …) = if a = b then 1 else 0
  grind

theorem wire_row_zero (V : ℝ) (N : ℕ) (f : ℕ → ℝ) (hN : 0 < N) (hf : f N = 0) :
    ∑ j ∈ range N, wire V 0 j * f j = -f 0 - V * f 1 := by
  have h := sum_range_succ (fun j => wire V 0 j * f j) N
  --> h : ∑ x ∈ range (N + 1), wire V 0 x * f x = ∑ x ∈ range N, wire V 0 x * f x + wire V 0 N * f N
  rw [hf, mul_zero, add_zero] at h
  --> h : ∑ x ∈ range (N + 1), wire V 0 x * f x = ∑ x ∈ range N, wire V 0 x * f x
  rw [← h, sum_eq_add_of_mem 0 1 (by simp) (by simpa) (by simp)]
  --> ⊢ wire V 0 0 * f 0 + wire V 0 1 * f 1 = -f 0 - V * f 1
  · simp [wire, chain, sub_eq_add_neg]
  --> ⊢ ∀ c ∈ range (N + 1), c ≠ 0 ∧ c ≠ 1 → wire V 0 c * f c = 0
  · unfold wire chain
    --> ⊢ ∀ c ∈ range (N + 1), c ≠ 0 ∧ c ≠ 1 → (if 0 = c then (fun i => if i = 0 then -1 else 0) 0 else if 0 + 1 = c then (fun i => if i = 0 then -V else -1) 0 else if c + 1 = 0 then (fun i => if i = 0 then -V else -1) c else 0) * f c = 0
    grind

theorem wire_row_succ (V : ℝ) (N i : ℕ) (f : ℕ → ℝ) (hN : i + 1 < N) (hf : f N = 0) :
    ∑ j ∈ range N, wire V (i + 1) j * f j = (if i = 0 then -V else -1) * f i - f (i + 2) := by
  have h := sum_range_succ (fun j => wire V (i + 1) j * f j) N
  --> h : ∑ x ∈ range (N + 1), wire V (i + 1) x * f x = ∑ x ∈ range N, wire V (i + 1) x * f x + wire V (i + 1) N * f N
  rw [hf, mul_zero, add_zero] at h
  --> h : ∑ x ∈ range (N + 1), wire V (i + 1) x * f x = ∑ x ∈ range N, wire V (i + 1) x * f x
  rw [← h, sum_eq_add_of_mem i (i + 2) (mem_range.2 (by omega)) (mem_range.2 (by omega)) (by simp)]
  --> ⊢ wire V (i + 1) i * f i + wire V (i + 1) (i + 2) * f (i + 2) = (if i = 0 then -V else -1) * f i - f (i + 2)
  · simp [wire, chain, sub_eq_add_neg, add_assoc]
  --> ⊢ ∀ c ∈ range (N + 1), c ≠ i ∧ c ≠ i + 2 → wire V (i + 1) c * f c = 0
  · unfold wire chain
    --> ⊢ ∀ c ∈ range (N + 1), c ≠ i ∧ c ≠ i + 2 → (if i + 1 = c then (fun i => if i = 0 then -1 else 0) (i + 1) else if i + 1 + 1 = c then (fun i => if i = 0 then -V else -1) (i + 1) else if c + 1 = i + 1 then (fun i => if i = 0 then -V else -1) c else 0) * f c = 0
    grind

theorem similar_wire (L : ℕ) (V : ℝ) :
    Similar (L + 1) (wire V)
      (arr (fun k => 2 * Real.cos (k * (Real.pi / (L + 1 : ℕ)))) fun k => -V * mode (L + 1) 1 k)
      (transform (L + 1)) where
  col0 i _ := by simp [transform, mode_zero_right]
  row0 i _ := by simp [transform, mode_zero_left]
  cols _ hk _ hl := transform_cols hk hl
  rows _ hk _ hl := transform_rows hk hl
  comm i hi k hk := by
    --> ⊢ ∑ j ∈ range (L + 1), wire V i j * transform (L + 1) j k = ∑ l ∈ range (L + 1), transform (L + 1) i l * arr (fun k => 2 * Real.cos (↑k * (Real.pi / ↑(L + 1)))) (fun k => -V * mode (L + 1) 1 k) l k
    have last : transform (L + 1) (L + 1) k = 0 := by simp [transform, mode_last]
    rcases i with _ | i
    --> hi : 0 < L + 1
    --> ⊢ ∑ j ∈ range (L + 1), wire V 0 j * transform (L + 1) j k = ∑ l ∈ range (L + 1), transform (L + 1) 0 l * …
    · rw [wire_row_zero V _ (transform (L + 1) · k) hi last, sum_range_succ']
      --> ⊢ -transform (L + 1) 0 k - V * transform (L + 1) 1 k = ∑ k_1 ∈ range L, transform (L + 1) 0 (k_1 + 1) * arr … (fun k => -V * mode (L + 1) 1 k) (k_1 + 1) k + transform (L + 1) 0 0 * arr (fun k => 2 * Real.cos (↑k * (Real.pi / ↑(L + 1)))) (fun k => -V * mode (L + 1) 1 k) 0 k
      rcases k with _ | k <;> simp [transform, arr, mode_zero_left, mode_zero_right]
    --> hi : i + 1 < L + 1
    --> ⊢ ∑ j ∈ range (L + 1), wire V (i + 1) j * transform (L + 1) j k = ∑ l ∈ range (L + 1), transform (L + 1) (i + 1) l * …
    rw [wire_row_succ V _ i (transform (L + 1) · k) hi last]
    --> ⊢ (if i = 0 then -V else -1) * transform (L + 1) i k - transform (L + 1) (i + 2) k = …
    rcases k with _ | k
    --> hk : 0 < L + 1;  last : transform (L + 1) (L + 1) 0 = 0
    --> ⊢ (if i = 0 then -V else -1) * transform (L + 1) i 0 - transform (L + 1) (i + 2) 0 = ∑ l ∈ range (L + 1), transform (L + 1) (i + 1) l * arr … (fun k => -V * mode (L + 1) 1 k) l 0
    · have h := congrArg (-V * ·) (mode_rows hi (show 1 < L + 1 by omega))
      --> h : -V * ∑ j ∈ range (L + 1), mode (L + 1) (i + 1) j * mode (L + 1) 1 j = -V * if i + 1 = 1 ∧ i + 1 ≠ 0 then 1 else 0
      simp only [mul_sum] at h
      --> h : ∑ i_1 ∈ range (L + 1), -V * (mode (L + 1) (i + 1) i_1 * mode (L + 1) 1 i_1) = …
      refine Eq.trans ?_ (h.symm.trans (sum_congr rfl fun l _ => ?_))
      --> ⊢ … = -V * if i + 1 = 1 ∧ i + 1 ≠ 0 then 1 else 0
      · rcases i with _ | i <;> simp [transform, mode_zero_right]
      --> l : ℕ;  x✝ : l ∈ range (L + 1)  ⊢ -V * (mode (L + 1) (i + 1) l * mode (L + 1) 1 l) = …
      · rcases l with _ | l <;> simp [transform, arr, mode_zero_right, mul_left_comm]
    --> hk : k + 1 < L + 1;  last : transform (L + 1) (L + 1) (k + 1) = 0
    --> ⊢ (if i = 0 then -V else -1) * transform (L + 1) i (k + 1) - transform (L + 1) (i + 2) (k + 1) = ∑ l ∈ range (L + 1), transform (L + 1) (i + 1) l * arr … (fun k => -V * mode (L + 1) 1 k) l (k + 1)
    · rw [sum_eq_single_of_mem (k + 1) (mem_range.2 hk)]
      --> ⊢ … = transform (L + 1) (i + 1) (k + 1) * arr … (fun k => -V * mode (L + 1) 1 k) (k + 1) (k + 1)
      · have h := mode_rec (L + 1) i (k + 1)
        --> h : -mode (L + 1) i (k + 1) - mode (L + 1) (i + 2) (k + 1) = mode (L + 1) (i + 1) (k + 1) * (2 * Real.cos (↑(k + 1) * (Real.pi / ↑(L + 1))))
        rcases i with _ | i <;> simpa [transform, arr, mode_zero_left] using h
      --> ⊢ ∀ b ∈ range (L + 1), b ≠ k + 1 → transform (L + 1) (i + 1) b * arr … (fun k => -V * mode (L + 1) 1 k) b (k + 1) = 0
      · rintro (_ | l) _ ne
        --> a✝ : 0 ∈ range (L + 1);  ne : 0 ≠ k + 1
        --> ⊢ transform (L + 1) (i + 1) 0 * arr … (fun k => -V * mode (L + 1) 1 k) 0 (k + 1) = 0
        · simp [transform, mode_zero_right]
        --> l : ℕ;  a✝ : l + 1 ∈ range (L + 1);  ne : l + 1 ≠ k + 1
        --> ⊢ transform (L + 1) (i + 1) (l + 1) * arr … (fun k => -V * mode (L + 1) 1 k) (l + 1) (k + 1) = 0
        · simp [arr, show l ≠ k by omega]

theorem similar_perm {n : ℕ} (e v : ℕ → ℝ) {σ : ℕ → ℕ} (h0 : σ 0 = 0) (hlt : ∀ i, i < n → σ i < n)
    (hinv : ∀ i, i < n → σ (σ i) = i) :
    Similar n (arr e v) (arr (fun i => e (σ i)) fun i => v (σ i))
      fun i k => if i = σ k then 1 else 0 where
  col0 i _ := by rw [h0]
  row0 i hi := by grind
  cols k hk l hl := by
    --> ⊢ (∑ i ∈ range n, (if i = σ k then 1 else 0) * if i = σ l then 1 else 0) = if k = l then 1 else 0
    rw [sum_eq_single_of_mem (σ k) (mem_range.2 (hlt k hk))] <;> grind
  rows k hk l hl := by
    --> ⊢ (∑ i ∈ range n, (if k = σ i then 1 else 0) * if l = σ i then 1 else 0) = if k = l then 1 else 0
    rw [sum_eq_single_of_mem (σ k) (mem_range.2 (hlt k hk))] <;> grind
  comm i hi k hk := by
    --> ⊢ (∑ j ∈ range n, arr e v i j * if j = σ k then 1 else 0) = ∑ l ∈ range n, (if i = σ l then 1 else 0) * arr (fun i => e (σ i)) (fun i => v (σ i)) l k
    rw [sum_eq_single_of_mem (σ k) (mem_range.2 (hlt k hk)),
      sum_eq_single_of_mem (σ i) (mem_range.2 (hlt i hi))]
    --> ⊢ (arr e v i (σ k) * if σ k = σ k then 1 else 0) = (if i = σ (σ i) then 1 else 0) * arr (fun i => e (σ i)) (fun i => v (σ i)) (σ i) k
    · have := hinv i hi
      --> this : σ (σ i) = i
      have := hinv k hk
      --> this : σ (σ k) = k
      unfold arr
      --> ⊢ ((if i = 0 then if σ k = 0 then -1 else v (σ k) else if σ k = 0 then v i else if i = σ k then e i else 0) * if σ k = σ k then 1 else 0) = (if i = σ (σ i) then 1 else 0) * if σ i = 0 then if k = 0 then -1 else (fun i => v (σ i)) k else if k = 0 then (fun i => v (σ i)) (σ i) else if σ i = k then (fun i => e (σ i)) (σ i) else 0
      grind
    --> ⊢ ∀ b ∈ range n, b ≠ σ i → (if i = σ b then 1 else 0) * arr (fun i => e (σ i)) (fun i => v (σ i)) b k = 0
    all_goals grind

end

end AIM.Limit.Sine

end

section -- AIM.Limit.Wire





/-! The ground energy of the finite wire is that of a star model. -/

namespace AIM.Limit.Sine

open Finset

theorem psd_of_diag {n : ℕ} {M : ℕ → ℕ → ℝ} (h0 : ∀ i, i < n → 0 ≤ M i i)
    (h1 : ∀ i, i < n → ∀ j, j < n → j ≠ i → M i j = 0) : PSD n M := fun x =>
  sum_nonneg fun i hi => by
    --> ⊢ 0 ≤ ∑ j ∈ range n, x i * M i j * x j
    rw [sum_eq_single_of_mem i hi fun j hj ne => by simp [h1 i (mem_range.1 hi) j (mem_range.1 hj) ne]]
    --> ⊢ 0 ≤ x i * M i i * x i
    nlinarith [h0 i (mem_range.1 hi), mul_self_nonneg (x i)]

theorem psd_of_zero {n : ℕ} {M : ℕ → ℕ → ℝ} (h : ∀ i, i < n → ∀ j, j < n → M i j = 0) : PSD n M :=
  psd_of_diag (fun i hi => (h i hi i hi).ge) fun i hi j hj _ => h i hi j hj

theorem Similar.E0_le {n : ℕ} {h g O : ℕ → ℕ → ℝ} (S : Similar n h g O) (hn : 0 < n)
    (hh : IsSym n h) (hg : IsSym n g) : E0 n g ≤ E0 n h := by
  have z : PSD n fun _ _ => 0 := psd_of_zero fun _ _ _ _ => rfl
  --> z : PSD n fun x x_1 => 0
  refine (E0_compare (J := O) (Y := fun _ _ => 0) (B := fun _ _ => 0) hn hn hh hg
    (fun _ _ _ _ => rfl) (fun _ _ _ _ => rfl) S.col0 z (psd_of_zero fun k hk l hl => ?_) z
    (psd_of_zero fun i hi j hj => ?_)).trans (by simp)
  --> k : ℕ;  hk : k < n;  l : ℕ;  hl : l < n
  --> ⊢ (if k = l then 1 else 0) - ∑ i ∈ range n, O i k * O i l - 0 = 0
  · simp [S.cols k hk l hl]
  --> i : ℕ;  hi : i < n;  j : ℕ;  hj : j < n  ⊢ h i j - sandwich n O g i j + 0 = 0
  · have e : sandwich n O g i j = h i j := calc
      _ = ∑ l ∈ range n, (∑ k ∈ range n, O i k * g k l) * O j l := by
        simp only [sandwich, mul_sum, sum_mul, mul_assoc]
        --> ⊢ ∑ x ∈ range n, ∑ i_1 ∈ range n, O i x * (g x i_1 * O j i_1) = ∑ x ∈ range n, ∑ x_1 ∈ range n, O i x_1 * (g x_1 x * O j x)
        exact sum_comm
      _ = ∑ l ∈ range n, (∑ k ∈ range n, h i k * O k l) * O j l :=
        sum_congr rfl fun l hl => by rw [S.comm i hi l (mem_range.1 hl)]
      _ = ∑ k ∈ range n, h i k * ∑ l ∈ range n, O k l * O j l := by
        simp only [mul_sum, sum_mul, mul_assoc]
        --> ⊢ ∑ x ∈ range n, ∑ x_1 ∈ range n, h i x_1 * (O x_1 x * O j x) = ∑ x ∈ range n, ∑ i_1 ∈ range n, h i x * (O x i_1 * O j i_1)
        exact sum_comm
      _ = ∑ k ∈ range n, h i k * if k = j then 1 else 0 :=
        sum_congr rfl fun k hk => by rw [S.rows k (mem_range.1 hk) j hj]
      _ = _ := by simp [hj]
    simp [e]

theorem Similar.E0_eq {n : ℕ} {h g O : ℕ → ℕ → ℝ} (S : Similar n h g O) (hn : 0 < n)
    (hh : ∀ i j, h i j = h j i) (hg : ∀ i j, g i j = g j i) : E0 n h = E0 n g := by
  have S' : Similar n g h fun i k => O k i := ⟨S.row0, S.col0, S.rows, S.cols, fun i hi k hk => by
    --> i : ℕ;  hi : i < n;  k : ℕ;  hk : k < n
    --> ⊢ ∑ j ∈ range n, g i j * O k j = ∑ l ∈ range n, O l i * h l k
    simpa only [hh k, hg i, mul_comm] using (S.comm k hk i hi).symm⟩
  exact le_antisymm (S'.E0_le hn (fun i _ j _ => hg i j) fun i _ j _ => hh i j)
    (S.E0_le hn (fun i _ j _ => hh i j) fun i _ j _ => hg i j)

theorem sandwich_id (m : ℕ) (g : ℕ → ℕ → ℝ) (i j : ℕ) :
    sandwich m (fun i k => if i = k then 1 else 0) g i j = if i < m ∧ j < m then g i j else 0 := by
  by_cases hi : i < m <;> by_cases hj : j < m <;> simp [sandwich, hi, hj]

/-- Freezing the orbitals from `n` on, with the occupations `y`. -/
theorem E0_freeze {n m : ℕ} {h : ℕ → ℕ → ℝ} (y : ℕ → ℝ) (hn : 0 < n) (hm : n ≤ m)
    (hh : ∀ i j, h i j = h j i) (y0 : ∀ k, k < n → y k = 0) (y1 : ∀ k, 0 ≤ y k ∧ y k ≤ 1) :
    E0 m h ≤ E0 n h + 2 * ∑ k ∈ range m, h k k * y k := by
  refine (E0_compare (h := h) (J := fun i k => if i = k then 1 else 0)
    (Y := fun k l => if k = l then y k else 0) (B := fun _ _ => 0) hn (hn.trans_le hm)
    (fun i _ j _ => hh i j) (fun i _ j _ => hh i j) (fun _ _ _ _ => by grind) (fun _ _ _ _ => rfl)
    (fun _ _ => rfl) (psd_of_diag (by grind) (by grind)) (psd_of_diag ?_ ?_)
    (psd_of_zero fun _ _ _ _ => rfl) (psd_of_zero fun i hi j hj => ?_)).trans_eq ?_
  --> ⊢ ∀ i < m, 0 ≤ ((if i = i then 1 else 0) - ∑ i_1 ∈ range n, (if i_1 = i then 1 else 0) * if i_1 = i then 1 else 0) - if i = i then y i else 0
  · simp only [mul_ite, mul_one, mul_zero, sum_ite_eq', mem_range]
    --> ⊢ ∀ i < m, 0 ≤ ((if True then 1 else 0) - if i < n then if True then 1 else 0 else 0) - if True then y i else 0
    grind
  --> ⊢ ∀ i < m, ∀ j < m, j ≠ i → (((if i = j then 1 else 0) - ∑ i_1 ∈ range n, (if i_1 = i then 1 else 0) * if i_1 = j then 1 else 0) - if i = j then y i else 0) = 0
  · simp only [mul_ite, mul_one, mul_zero, sum_ite_eq', mem_range]
    --> ⊢ ∀ i < m, ∀ j < m, j ≠ i → (((if i = j then 1 else 0) - if j < n then if j = i then 1 else 0 else 0) - if i = j then y i else 0) = 0
    grind
  --> i : ℕ;  hi : i < n;  j : ℕ;  hj : j < n
  --> ⊢ h i j - sandwich m (fun i k => if i = k then 1 else 0) h i j + 0 = 0
  · rw [sandwich_id]
    --> ⊢ (h i j - if i < m ∧ j < m then h i j else 0) + 0 = 0
    grind
  --> ⊢ (E0 n h + 2 * ∑ k ∈ range m, ∑ l ∈ range m, h k l * if k = l then y k else 0) + 2 * ∑ i ∈ range n, 0 = …
  · simp +contextual

theorem E0_drop {n m : ℕ} {h : ℕ → ℕ → ℝ} (b : ℕ → ℝ) (hm : 0 < m) (hn : m ≤ n)
    (hh : ∀ i j, h i j = h j i) (b0 : ∀ k, 0 ≤ b k)
    (b1 : PSD n fun i j => h i j - (if i < m ∧ j < m then h i j else 0) + if i = j then b i else 0) :
    E0 m h ≤ E0 n h + 2 * ∑ k ∈ range n, b k := by
  refine (E0_compare (h := h) (J := fun i k => if i = k then 1 else 0)
    (B := fun k l => if k = l then b k else 0) (Y := fun _ _ => 0) (hm.trans_le hn) hm
    (fun i _ j _ => hh i j) (fun i _ j _ => hh i j) (fun _ _ _ _ => rfl) (fun _ _ _ _ => by grind)
    (fun _ _ => rfl) (psd_of_zero fun _ _ _ _ => rfl) (psd_of_zero ?_)
    (psd_of_diag (by grind) (by grind)) (by simpa only [sandwich_id] using b1)).trans_eq (by simp)
  --> ⊢ ∀ i < m, ∀ j < m, ((if i = j then 1 else 0) - ∑ i_1 ∈ range n, (if i_1 = i then 1 else 0) * if i_1 = j then 1 else 0) - 0 = 0
  simp only [mul_ite, mul_one, mul_zero, sum_ite_eq', mem_range]
  --> ⊢ ∀ i < m, ∀ j < m, ((if i = j then 1 else 0) - if j < n then if j = i then 1 else 0 else 0) - 0 = 0
  grind

/-- An orbital of zero energy changes the ground energy by at most four times its coupling. -/
theorem E0_zero_mode {e v : ℕ → ℝ} {m : ℕ} (he : e m = 0) :
    |E0 (m + 1 + 1) (arrow e v) - E0 (m + 1) (arrow e v)| ≤ 4 * |v m| := by
  have h1 := E0_freeze (h := arrow e v) (fun _ => 0) m.succ_pos (Nat.le_succ _) (arrow_symm e v)
    (by simp) (by simp)
  --> h1 : E0 m.succ.succ (arrow e v) ≤ E0 m.succ (arrow e v) + 2 * ∑ k ∈ range m.succ.succ, arrow e v k k * 0
  have h2 := E0_drop (h := arrow e v) (m := m + 1) (n := m + 1 + 1)
    (fun k => (if k = 0 then |v m| else 0) + if k = m + 1 then |v m| else 0) m.succ_pos
    (Nat.le_succ _) (arrow_symm e v) (fun k => by positivity) fun x => by
      --> x : ℕ → ℝ
      have two (f : ℕ → ℝ) (hf : ∀ c, c ≠ 0 → c < m + 1 → f c = 0) :
          ∑ i ∈ range (m + 1 + 1), f i = f 0 + f (m + 1) :=
        sum_eq_add_of_mem _ _ (by simp) (by simp) (by simp) (by grind)
      rw [two _ fun i _ _ => sum_eq_zero (by unfold arrow; grind), two _ (by unfold arrow; /-> ⊢ ∀ (c : ℕ), c ≠ 0 → c < m + 1 → x 0 * (fun i j => ((if i = 0 then if j = 0 then -1 else v (j - 1) else if j = 0 then v (i - 1) else if i = j then e (i - 1) else 0) - if i < m + 1 ∧ j < m + 1 then if i = 0 then if j = 0 then -1 else v (j - 1) else if j = 0 then v (i - 1) else if i = j then e (i - 1) else 0 else 0) + …) 0 c * x c = 0 -/ grind),
        two _ (by unfold arrow; /-> ⊢ ∀ (c : ℕ), c ≠ 0 → c < m + 1 → x (m + 1) * (fun i j => ((if i = 0 then if j = 0 then -1 else v (j - 1) else if j = 0 then v (i - 1) else if i = j then e (i - 1) else 0) - if i < m + 1 ∧ j < m + 1 then if i = 0 then if j = 0 then -1 else v (j - 1) else if j = 0 then v (i - 1) else if i = j then e (i - 1) else 0 else 0) + …) (m + 1) c * x c = 0 -/ grind)]
      simp [arrow, he]
      --> ⊢ 0 ≤ x 0 * |v m| * x 0 + x 0 * v m * x (m + 1) + (x (m + 1) * v m * x 0 + x (m + 1) * |v m| * x (m + 1))
      rcases abs_cases (v m) with ⟨h, _⟩ | ⟨h, _⟩ <;> rw [h] <;>
        nlinarith [sq_nonneg (x 0 + x (m + 1)), sq_nonneg (x 0 - x (m + 1))]
  --> h2 : E0 (m + 1) (arrow e v) ≤ E0 (m + 1 + 1) (arrow e v) + 2 * ∑ k ∈ range (m + 1 + 1), ((if k = 0 then |v m| else 0) + if k = m + 1 then |v m| else 0)
  simp [sum_add_distrib] at h1 h2
  --> h1 : E0 (m + 1 + 1) (arrow e v) ≤ E0 (m + 1) (arrow e v)
  --> h2 : E0 (m + 1) (arrow e v) ≤ E0 (m + 1 + 1) (arrow e v) + 2 * (|v m| + |v m|)
  rw [abs_le]
  --> ⊢ -(4 * |v m|) ≤ … ∧ E0 (m + 1 + 1) (arrow e v) - E0 (m + 1) (arrow e v) ≤ 4 * |v m|
  constructor <;> linarith

theorem E0_decoupled (e : ℕ → ℝ) (m : ℕ) :
    E0 (m + 1) (arrow e fun _ => 0) = -1 + 2 * ∑ k ∈ range m, min (e k) 0 := by
  have h0 : E0 1 (arrow e fun _ => 0) = -1 := E0_one (by simp [arrow])
  --> h0 : E0 1 (arrow e fun x => 0) = -1
  have h1 := E0_freeze (h := arrow e fun _ => 0) (fun k => if k ≠ 0 ∧ e (k - 1) < 0 then 1 else 0)
    one_pos (Nat.le_add_left 1 m) (arrow_symm _ _) (by grind) (by grind)
  --> h1 : E0 (m + 1) (arrow e fun x => 0) ≤ E0 1 (arrow e fun x => 0) + 2 * ∑ k ∈ range (m + 1), arrow e (fun x => 0) k k * if k ≠ 0 ∧ e (k - 1) < 0 then 1 else 0
  have h2 := E0_drop (h := arrow e fun _ => 0) (fun k => if k = 0 then 0 else -min (e (k - 1)) 0)
    one_pos (Nat.le_add_left 1 m) (arrow_symm _ _) (by grind)
    (psd_of_diag (by unfold arrow; grind) (by unfold arrow; /-> ⊢ ∀ i < m + 1, ∀ j < m + 1, j ≠ i → (((if i = 0 then if j = 0 then -1 else (fun x => 0) (j - 1) else if j = 0 then (fun x => 0) (i - 1) else if i = j then e (i - 1) else 0) - if i < 1 ∧ j < 1 then if i = 0 then if j = 0 then -1 else (fun x => 0) (j - 1) else if j = 0 then (fun x => 0) (i - 1) else if i = j then e (i - 1) else 0 else 0) + if i = j then if i = 0 then 0 else -min (e (i - 1)) 0 else 0) = 0 -/ grind))
  --> h2 : E0 1 (arrow e fun x => 0) ≤ E0 (m + 1) (arrow e fun x => 0) + 2 * ∑ k ∈ range (m + 1), if k = 0 then 0 else -min (e (k - 1)) 0
  rw [h0, sum_range_succ'] at h1 h2
  --> h1 : E0 (m + 1) (arrow e fun x => 0) ≤ -1 + 2 * ((∑ k ∈ range m, arrow e (fun x => 0) (k + 1) (k + 1) * if k + 1 ≠ 0 ∧ e (k + 1 - 1) < 0 then 1 else 0) + arrow e (fun x => 0) 0 0 * if 0 ≠ 0 ∧ e (0 - 1) < 0 then 1 else 0)
  --> h2 : -1 ≤ E0 (m + 1) (arrow e fun x => 0) + 2 * ((∑ k ∈ range m, if k + 1 = 0 then 0 else -min (e (k + 1 - 1)) 0) + if 0 = 0 then 0 else -min (e (0 - 1)) 0)
  rw [sum_congr rfl (g := fun k => min (e k) 0) (by unfold arrow; grind)] at h1
  --> h1 : E0 (m + 1) (arrow e fun x => 0) ≤ -1 + 2 * (∑ k ∈ range m, min (e k) 0 + …)
  simp at h1 h2
  --> h1 : 1 + E0 (m + 1) (arrow e fun x => 0) ≤ 2 * ∑ k ∈ range m, min (e k) 0
  --> h2 : 2 * ∑ x ∈ range m, min (e x) 0 ≤ 1 + E0 (m + 1) (arrow e fun x => 0)
  linarith

theorem theta_reflect {L j k : ℕ} (h : j + k + 1 = L) : theta L j = Real.pi - theta L k := by
  subst h
  --> ⊢ theta (j + k + 1) j = Real.pi - theta (j + k + 1) k
  unfold theta
  --> ⊢ (↑j + 1) * (Real.pi / (↑(j + k + 1) + 1)) = Real.pi - (↑k + 1) * (Real.pi / (↑(j + k + 1) + 1))
  push_cast
  --> ⊢ (↑j + 1) * (Real.pi / (↑j + ↑k + 1 + 1)) = Real.pi - (↑k + 1) * (Real.pi / (↑j + ↑k + 1 + 1))
  field_simp
  --> ⊢ ↑j + 1 = ↑j + ↑k + 1 + 1 - (↑k + 1)
  ring

theorem eps_middle (n : ℕ) : eps (2 * n + 1) n = 0 := by
  have h := theta_reflect (L := 2 * n + 1) (j := n) (k := n) (by omega)
  --> h : theta (2 * n + 1) n = Real.pi - theta (2 * n + 1) n
  rw [eps, show theta (2 * n + 1) n = Real.pi / 2 by linarith]
  --> ⊢ 2 * Real.cos (Real.pi / 2) = 0
  simp

theorem groundEnergy_eq_star (L : ℕ) (V : ℝ) :
    Problem.groundEnergy L V = E0 (L + 1) (starH (L / 2) (eps L) fun k => V * amp L k) := by
  rw [groundEnergy_eq, (similar_wire L V).E0_eq L.succ_pos (wire_comm V) (arr_comm _ _),
    (similar_perm (n := L + 1) (σ := fun j => if j ≤ L / 2 then j else L + 1 + L / 2 - j) _ _
      (by simp) (by grind) (by grind)).E0_eq L.succ_pos (arr_comm _ _) (arr_comm _ _)]
  --> ⊢ E0 (L + 1) (arr (fun i => 2 * Real.cos (↑(if i ≤ L / 2 then i else L + 1 + L / 2 - i) * (Real.pi / ↑(L + 1)))) fun i => -V * mode (L + 1) 1 (if i ≤ L / 2 then i else L + 1 + L / 2 - i)) = …
  have congr {e v e' v' : ℕ → ℝ} (H : ∀ k, k < L → e (k + 1) = e' k ∧ v (k + 1) = v' k) :
      E0 (L + 1) (arr e v) = E0 (L + 1) (arrow e' v') := by
    apply E0_congr
    --> ⊢ ∀ i < L + 1, ∀ j < L + 1, arr e v i j = arrow e' v' i j
    rintro (_ | i) hi (_ | j) hj <;> unfold arr arrow <;> grind
  have he (k : ℕ) : 2 * Real.cos ((k + 1 : ℕ) * (Real.pi / (L + 1 : ℕ))) = eps L k := by
    simp [eps, theta]
  have hv (k : ℕ) : -V * mode (L + 1) 1 (k + 1) = V * amp L k := by
    simp [mode, amp, theta]
  refine congr fun k hk => ?_
  --> k : ℕ;  hk : k < L
  --> ⊢ (2 * Real.cos (↑(if k + 1 ≤ L / 2 then k + 1 else L + 1 + L / 2 - (k + 1)) * (Real.pi / ↑(L + 1))) = if k < L / 2 then eps L k else -eps L (k - L / 2)) ∧ -V * mode (L + 1) 1 (if k + 1 ≤ L / 2 then k + 1 else L + 1 + L / 2 - (k + 1)) = if k < L / 2 then (fun k => V * amp L k) k else (fun k => V * amp L k) (k - L / 2)
  by_cases h : k < L / 2
  --> h : k < L / 2
  · simp only [if_pos h, if_pos (Nat.succ_le_of_lt h), he, hv, and_self]
  --> h : ¬k < L / 2
  · have r := theta_reflect (L := L) (j := L - 1 - (k - L / 2)) (k := k - L / 2) (by omega)
    --> r : theta L (L - 1 - (k - L / 2)) = Real.pi - theta L (k - L / 2)
    simp only [if_neg h, if_neg (show ¬k + 1 ≤ L / 2 from h),
      show L + 1 + L / 2 - (k + 1) = L - 1 - (k - L / 2) + 1 by omega, he, hv]
    --> ⊢ eps L (L - 1 - (k - L / 2)) = -eps L (k - L / 2) ∧ V * amp L (L - 1 - (k - L / 2)) = V * amp L (k - L / 2)
    simp [eps, amp, r]

end AIM.Limit.Sine

namespace AIM.Limit

open Filter Topology Finset

theorem wire_star (V : ℝ) :
    Tendsto (fun L => Problem.groundEnergy L V
      - E0 (2 * (L / 2) + 1) (starH (L / 2) (eps L) fun k => V * amp L k)) atTop (𝓝 0) := by
  have h := ((tendsto_step 2).sqrt.const_mul |V|).const_mul 4
  --> h : Tendsto (fun x => 4 * (|V| * √(2 / (↑x + 1)))) atTop (𝓝 (4 * (|V| * √0)))
  simp only [Real.sqrt_zero, mul_zero] at h
  --> h : Tendsto (fun x => 4 * (|V| * √(2 / (↑x + 1)))) atTop (𝓝 0)
  refine squeeze_zero_norm (fun L => ?_) h
  --> L : ℕ  ⊢ ‖…‖ ≤ 4 * (|V| * √(2 / (↑L + 1)))
  rw [Sine.groundEnergy_eq_star]
  --> ⊢ ‖E0 (L + 1) … - E0 (2 * (L / 2) + 1) (starH (L / 2) (eps L) fun k => V * amp L k)‖ ≤ 4 * (|V| * √(2 / (↑L + 1)))
  obtain ⟨n, rfl | rfl⟩ := Nat.even_or_odd' L
  --> n : ℕ
  --> ⊢ ‖E0 (2 * n + 1) (starH (2 * n / 2) (eps (2 * n)) fun k => V * amp (2 * n) k) - E0 (2 * (2 * n / 2) + 1) (starH (2 * n / 2) (eps (2 * n)) fun k => V * amp (2 * n) k)‖ ≤ 4 * (|V| * √(2 / (↑(2 * n) + 1)))
  · rw [show 2 * n / 2 = n by omega, sub_self, norm_zero]
    --> ⊢ 0 ≤ 4 * (|V| * √(2 / (↑(2 * n) + 1)))
    positivity
  --> n : ℕ
  --> ⊢ ‖E0 (2 * n + 1 + 1) (starH ((2 * n + 1) / 2) (eps (2 * n + 1)) fun k => V * amp (2 * n + 1) k) - E0 (2 * ((2 * n + 1) / 2) + 1) (starH ((2 * n + 1) / 2) (eps (2 * n + 1)) fun k => V * amp (2 * n + 1) k)‖ ≤ 4 * (|V| * √(2 / (↑(2 * n + 1) + 1)))
  · rw [show (2 * n + 1) / 2 = n by omega]
    --> ⊢ ‖E0 (2 * n + 1 + 1) (starH n (eps (2 * n + 1)) fun k => V * amp (2 * n + 1) k) - E0 (2 * n + 1) (starH n (eps (2 * n + 1)) fun k => V * amp (2 * n + 1) k)‖ ≤ …
    have h1 : ¬2 * n < n := by omega
    have h2 : 2 * n - n = n := by omega
    refine (Sine.E0_zero_mode (by simp [h1, h2, Sine.eps_middle])).trans ?_
    --> ⊢ 4 * |if 2 * n < n then (fun k => V * amp (2 * n + 1) k) (2 * n) else (fun k => V * amp (2 * n + 1) k) (2 * n - n)| ≤ …
    simp only [if_neg h1, amp, abs_mul, abs_of_nonneg (Real.sqrt_nonneg _)]
    --> ⊢ 4 * (|V| * (√(2 / (↑(2 * n + 1) + 1)) * |Real.sin (theta (2 * n + 1) (2 * n - n))|)) ≤ …
    gcongr
    --> ⊢ √(2 / (↑(2 * n + 1) + 1)) * |Real.sin (theta (2 * n + 1) (2 * n - n))| ≤ √(2 / (↑(2 * n + 1) + 1))
    exact mul_le_of_le_one_right (Real.sqrt_nonneg _) (Real.abs_sin_le_one _)

theorem wire_zero (L : ℕ) : Problem.groundEnergy L 0 = -1 - 2 * ∑ k ∈ range (L / 2), eps L k := by
  simp only [Sine.groundEnergy_eq_star, starH, zero_mul, ite_self, Sine.E0_decoupled]
  --> ⊢ -1 + 2 * ∑ k ∈ range L, min (if k < L / 2 then eps L k else -eps L (k - L / 2)) 0 = …
  have h : ∑ k ∈ range (L / 2 + L / 2), min (if k < L / 2 then eps L k else -eps L (k - L / 2)) 0
      = -∑ k ∈ range (L / 2), eps L k := by
    rw [sum_range_add, ← sum_add_distrib, ← sum_neg_distrib]
    --> ⊢ ∑ x ∈ range (L / 2), (min (if x < L / 2 then eps L x else -eps L (x - L / 2)) 0 + min (if L / 2 + x < L / 2 then eps L (L / 2 + x) else -eps L (L / 2 + x - L / 2)) 0) = ∑ x ∈ range (L / 2), -eps L x
    refine sum_congr rfl fun k hk => ?_
    --> k : ℕ;  hk : k ∈ range (L / 2)
    --> ⊢ min (if k < L / 2 then eps L k else -eps L (k - L / 2)) 0 + min (if L / 2 + k < L / 2 then eps L (L / 2 + k) else -eps L (L / 2 + k - L / 2)) 0 = -eps L k
    simp [mem_range.1 hk, (eps_pos (mem_range.1 hk)).le]
  obtain ⟨n, rfl | rfl⟩ := Nat.even_or_odd' L
  --> n : ℕ
  --> h : ∑ k ∈ range (2 * n / 2 + 2 * n / 2), min (if k < 2 * n / 2 then eps (2 * n) k else -eps (2 * n) (k - 2 * n / 2)) 0 = -∑ k ∈ range (2 * n / 2), eps (2 * n) k
  --> ⊢ -1 + 2 * ∑ k ∈ range (2 * n), min (if k < 2 * n / 2 then eps (2 * n) k else -eps (2 * n) (k - 2 * n / 2)) 0 = -1 - 2 * ∑ k ∈ range (2 * n / 2), eps (2 * n) k
  · rw [show 2 * n / 2 = n by omega] at h ⊢
    --> h : ∑ k ∈ range (n + n), min (if k < n then eps (2 * n) k else -eps (2 * n) (k - n)) 0 = -∑ k ∈ range n, eps (2 * n) k
    --> ⊢ -1 + 2 * ∑ k ∈ range (2 * n), min (if k < n then eps (2 * n) k else -eps (2 * n) (k - n)) 0 = -1 - 2 * ∑ k ∈ range n, eps (2 * n) k
    rw [← two_mul] at h
    --> h : ∑ k ∈ range (2 * n), … = -∑ k ∈ range n, eps (2 * n) k
    linarith
  --> n : ℕ
  --> h : ∑ k ∈ range ((2 * n + 1) / 2 + (2 * n + 1) / 2), min (if k < (2 * n + 1) / 2 then eps (2 * n + 1) k else -eps (2 * n + 1) (k - (2 * n + 1) / 2)) 0 = -∑ k ∈ range ((2 * n + 1) / 2), eps (2 * n + 1) k
  --> ⊢ -1 + 2 * ∑ k ∈ range (2 * n + 1), min (if k < (2 * n + 1) / 2 then eps (2 * n + 1) k else -eps (2 * n + 1) (k - (2 * n + 1) / 2)) 0 = -1 - 2 * ∑ k ∈ range ((2 * n + 1) / 2), eps (2 * n + 1) k
  · rw [show (2 * n + 1) / 2 = n by omega] at h ⊢
    --> h : ∑ k ∈ range (n + n), min (if k < n then eps (2 * n + 1) k else -eps (2 * n + 1) (k - n)) 0 = -∑ k ∈ range n, eps (2 * n + 1) k
    --> ⊢ -1 + 2 * ∑ k ∈ range (2 * n + 1), min (if k < n then eps (2 * n + 1) k else -eps (2 * n + 1) (k - n)) 0 = -1 - 2 * ∑ k ∈ range n, eps (2 * n + 1) k
    rw [← two_mul] at h
    --> h : ∑ k ∈ range (2 * n), … = -∑ k ∈ range n, eps (2 * n + 1) k
    rw [sum_range_succ, h]
    --> ⊢ -1 + 2 * (-∑ k ∈ range n, eps (2 * n + 1) k + min (if 2 * n < n then eps (2 * n + 1) (2 * n) else -eps (2 * n + 1) (2 * n - n)) 0) = …
    simp [show ¬2 * n < n by omega, show 2 * n - n = n by omega, Sine.eps_middle, sub_eq_add_neg]

end AIM.Limit

end

section -- AIM.Limit.Value




/-! The `limsup`, in terms of the binding energy of the diagonalised wire. -/

namespace AIM.Limit

open Matrix Filter Topology

noncomputable def wireBinding (L : ℕ) : ℝ := binding (L / 2) (eps L) fun k => 3 / 5 * amp L k

theorem eventually_close {η : ℝ} (hη : 0 < η) : ∀ᶠ L in atTop,
    |Problem.groundEnergy L (3 / 5) - Problem.groundEnergy L 0 - (wireBinding L + 1)| < η := by
  filter_upwards [Metric.tendsto_nhds.1 (wire_star (3 / 5)) η hη] with L h
  --> L : ℕ
  --> h : dist (Problem.groundEnergy L (3 / 5) - E0 (2 * (L / 2) + 1) (starH (L / 2) (eps L) fun k => 3 / 5 * amp L k)) 0 < η
  rw [Real.dist_eq] at h
  --> h : |Problem.groundEnergy L (3 / 5) - … - 0| < η
  convert h using 2
  --> ⊢ … = Problem.groundEnergy L (3 / 5) - E0 (2 * (L / 2) + 1) (starH (L / 2) (eps L) fun k => 3 / 5 * amp L k) - 0
  rw [wire_zero, wireBinding, binding]
  --> ⊢ Problem.groundEnergy L (3 / 5) - (-1 - 2 * ∑ k ∈ Finset.range (L / 2), eps L k) - (… + 2 * ∑ k ∈ Finset.range (L / 2), eps L k + 1) = Problem.groundEnergy L (3 / 5) - E0 (2 * (L / 2) + 1) (starH (L / 2) (eps L) fun k => 3 / 5 * amp L k) - 0
  ring

theorem eventually_bounded : ∀ᶠ L in atTop,
    |Problem.groundEnergy L (3 / 5) - Problem.groundEnergy L 0 - binding 0 0 0| ≤ 8 := by
  filter_upwards [eventually_close one_pos,
    tendsto_mass.eventually (ge_mem_nhds (by norm_num : (9 / 50 : ℝ) < 1))] with L h hm
  --> L : ℕ;  h : |Problem.groundEnergy L (3 / 5) - Problem.groundEnergy L 0 - (wireBinding L + 1)| < 1
  --> hm : ∑ k ∈ Finset.range (L / 2), (3 / 5 * amp L k) ^ 2 ≤ 1
  have h1 : wireBinding L ≤ binding 0 0 0 + 6 * 1 :=
    Dom.binding_le one_pos (dom_of_close one_pos 0 (by simpa using .one) (by simpa using .zero) (by simp))
  have h2 : binding 0 0 0 ≤ wireBinding L + 6 * 1 :=
    Dom.binding_le one_pos (dom_of_close one_pos 0 (by simpa using .one)
      (by simpa using fun k : Fin (L / 2) => (eps_pos k.2).le)
      (by simpa [Finset.sum_range, dotProduct, sq] using hm))
  rw [abs_lt] at h
  --> h : -1 < … ∧ Problem.groundEnergy L (3 / 5) - Problem.groundEnergy L 0 - (wireBinding L + 1) < 1
  exact abs_le.2 ⟨by linarith, by linarith⟩

theorem value_le_of_eventually {c η : ℝ} (hη : 0 < η) (H : ∀ᶠ L in atTop, wireBinding L ≤ c + 6 * η) :
    value ≤ c + 1 + 8 * η := by
  refine limsup_le_of_le (isCoboundedUnder_le_of_eventually_le _ (x := binding 0 0 0 - 8)
    (eventually_bounded.mono fun L h => by linarith [(abs_le.1 h).1])) ?_
  --> ⊢ ∀ᶠ (n : ℕ) in atTop, Problem.groundEnergy n (3 / 5) - Problem.groundEnergy n 0 ≤ c + 1 + 8 * η
  filter_upwards [H, eventually_close hη] with L h1 h2
  --> L : ℕ;  h1 : wireBinding L ≤ c + 6 * η
  --> h2 : |Problem.groundEnergy L (3 / 5) - Problem.groundEnergy L 0 - (wireBinding L + 1)| < η
  --> ⊢ Problem.groundEnergy L (3 / 5) - Problem.groundEnergy L 0 ≤ c + 1 + 8 * η
  linarith [(abs_lt.1 h2).2]

theorem le_value_of_eventually {c η : ℝ} (hη : 0 < η) (H : ∀ᶠ L in atTop, c ≤ wireBinding L + 6 * η) :
    c + 1 - 8 * η ≤ value := by
  refine le_limsup_of_frequently_le (Eventually.frequently ?_)
    (isBoundedUnder_of_eventually_le (a := binding 0 0 0 + 8)
      (eventually_bounded.mono fun L h => by linarith [(abs_le.1 h).2]))
  --> ⊢ ∀ᶠ (x : ℕ) in atTop, c + 1 - 8 * η ≤ Problem.groundEnergy x (3 / 5) - Problem.groundEnergy x 0
  filter_upwards [H, eventually_close hη] with L h1 h2
  --> L : ℕ;  h1 : c ≤ wireBinding L + 6 * η
  --> h2 : |Problem.groundEnergy L (3 / 5) - Problem.groundEnergy L 0 - (wireBinding L + 1)| < η
  --> ⊢ c + 1 - 8 * η ≤ Problem.groundEnergy L (3 / 5) - Problem.groundEnergy L 0
  linarith [(abs_lt.1 h2).1]

theorem mul_diagonal_mul_apply {ι κ : Type} [Fintype κ] [DecidableEq κ] (W : Matrix ι κ ℝ)
    (e : κ → ℝ) (i l : ι) : (W * diagonal e * Wᵀ) i l = ∑ k, W i k * e k * W l k := by
  rw [mul_apply]
  --> ⊢ ∑ j, (W * diagonal e) i j * Wᵀ j l = ∑ k, W i k * e k * W l k
  simp

variable {m : ℕ} {x a b r : ℕ → ℝ} {Z : ℕ → ℕ → ℝ} {δ η : ℝ}

theorem eventually_upper (hδ : 0 < δ) (hη : 0 < η)
    (hx : Poles m x) (hr : ∀ i, r i = Sc (x i) - ∑ k ∈ Finset.range m, Z i k * b k)
    (h0 : PSD m fun i l => (∑ k ∈ Finset.range m, Z i k * Z l k) - G0 x i l - if i = l then δ else 0)
    (h1 : PSD m fun i l => (∑ k ∈ Finset.range m, Z i k * a k * Z l k) - G1 x i l - r i * r l / η
      - if i = l then δ else 0) :
    ∀ᶠ L in atTop, wireBinding L ≤ binding m a b + 6 * η := by
  refine ((eventually_posDef hδ h0 (fun L => ?s0) fun i l => ?t0).and
    (eventually_posDef hδ h1 (fun L => ?s1) fun i l => ?t1)).mono fun L h => Dom.binding_le hη
      (dom_upper hη (Z := of fun i k => Z i k) (W := of fun i k => 3 / 5 * amp L k / (eps L k + x i))
        h.1 h.2)
  --> L : ℕ
  --> ⊢ ((of fun i k => Z ↑i ↑k) * (of fun i k => Z ↑i ↑k)ᵀ - (of fun i k => 3 / 5 * amp L ↑k / (eps L ↑k + x ↑i)) * (of fun i k => 3 / 5 * amp L ↑k / (eps L ↑k + x ↑i))ᵀ)ᵀ = (of fun i k => Z ↑i ↑k) * (of fun i k => Z ↑i ↑k)ᵀ - (of fun i k => 3 / 5 * amp L ↑k / (eps L ↑k + x ↑i)) * (of fun i k => 3 / 5 * amp L ↑k / (eps L ↑k + x ↑i))ᵀ
  case s0 => simp
  case s1 => simp only [transpose_sub, transpose_mul, transpose_transpose, diagonal_transpose,
    Matrix.mul_assoc, transpose_smul, transpose_vecMulVec]
  --> i l : Fin m
  --> ⊢ Tendsto (fun L => ((of fun i k => Z ↑i ↑k) * (of fun i k => Z ↑i ↑k)ᵀ - (of fun i k => 3 / 5 * amp L ↑k / (eps L ↑k + x ↑i)) * (of fun i k => 3 / 5 * amp L ↑k / (eps L ↑k + x ↑i))ᵀ) i l) atTop (𝓝 (∑ k ∈ Finset.range m, Z (↑i) k * Z (↑l) k - G0 x ↑i ↑l))
  case t0 =>
    refine ((tendsto_G0 hx i.2 l.2).const_sub _).congr fun L => ?_
    --> L : ℕ
    --> ⊢ … - ∑ k ∈ Finset.range (L / 2), (3 / 5 * amp L k) ^ 2 / ((eps L k + x ↑i) * (eps L k + x ↑l)) = ((of fun i k => Z ↑i ↑k) * (of fun i k => Z ↑i ↑k)ᵀ - (of fun i k => 3 / 5 * amp L ↑k / (eps L ↑k + x ↑i)) * (of fun i k => 3 / 5 * amp L ↑k / (eps L ↑k + x ↑i))ᵀ) i l
    simp only [Finset.sum_range, Matrix.sub_apply, mul_apply, transpose_apply, of_apply, ← div_div]
    --> ⊢ ∑ i_1, Z ↑i ↑i_1 * Z ↑l ↑i_1 - ∑ i_1, (3 / 5 * amp L ↑i_1) ^ 2 / (eps L ↑i_1 + x ↑i) / (eps L ↑i_1 + x ↑l) = ∑ i_1, Z ↑i ↑i_1 * Z ↑l ↑i_1 - ∑ j, 3 / 5 * amp L ↑j / (eps L ↑j + x ↑i) * (3 / 5 * amp L ↑j / (eps L ↑j + x ↑l))
    congr! 2
    --> x✝ : Fin (L / 2);  a✝ : x✝ ∈ Finset.univ
    --> ⊢ (3 / 5 * amp L ↑x✝) ^ 2 / (eps L ↑x✝ + x ↑i) / (eps L ↑x✝ + x ↑l) = 3 / 5 * amp L ↑x✝ / (eps L ↑x✝ + x ↑i) * (3 / 5 * amp L ↑x✝ / (eps L ↑x✝ + x ↑l))
    ring
  --> i l : Fin m  ⊢ (long)
  case t1 =>
    have t (i : Fin m) := (tendsto_S (hx.pos i i.2) (hx.ne_two i i.2)).sub_const
      (∑ k ∈ Finset.range m, Z i k * b k)
    --> t : ∀ (i : Fin m), Tendsto (fun x_1 => ∑ k ∈ Finset.range (x_1 / 2), (3 / 5 * amp x_1 k) ^ 2 / (eps x_1 k + x ↑i) - ∑ k ∈ Finset.range m, Z (↑i) k * b k) atTop (𝓝 (Sc (x ↑i) - ∑ k ∈ Finset.range m, Z (↑i) k * b k))
    --> ⊢ (long)
    simp only [← hr] at t
    --> t : ∀ (i : Fin m), Tendsto … atTop (𝓝 (r ↑i))  ⊢ (long)
    refine (((tendsto_G1 hx i.2 l.2).const_sub _).sub (((t i).mul (t l)).div_const η)).congr
      fun L => ?_
    --> L : ℕ  ⊢ (long)
    simp only [Finset.sum_range, Matrix.sub_apply, mul_diagonal_mul_apply, of_apply, ← div_div,
      Matrix.smul_apply, vecMulVec_apply, Pi.sub_apply, mulVec, dotProduct, smul_eq_mul,
      inv_mul_eq_div]
    congr! 3
    --> x✝ : Fin (L / 2);  a✝ : x✝ ∈ Finset.univ
    --> ⊢ (3 / 5 * amp L ↑x✝) ^ 2 * eps L ↑x✝ / (eps L ↑x✝ + x ↑i) / (eps L ↑x✝ + x ↑l) = 3 / 5 * amp L ↑x✝ / (eps L ↑x✝ + x ↑i) * eps L ↑x✝ * (3 / 5 * amp L ↑x✝ / (eps L ↑x✝ + x ↑l))
    · ring
    --> ⊢ ∑ i_1, (3 / 5 * amp L ↑i_1) ^ 2 / (eps L ↑i_1 + x ↑i) - ∑ i_1, Z ↑i ↑i_1 * b ↑i_1 = ∑ i_1, 3 / 5 * amp L ↑i_1 / (eps L ↑i_1 + x ↑i) * (3 / 5 * amp L ↑i_1) - ∑ i_1, Z ↑i ↑i_1 * b ↑i_1
    all_goals
      congr! 2
      ring

theorem eventually_lower (hδ : 0 < δ) (hη : 0 < η)
    (hx : Poles m x) (hm : 0 < m) (ha : ∀ k, k < m → 0 < a k)
    (h0 : PSD m fun i l => (∑ k ∈ Finset.range m, Z i k * Z l k) - G2 x i l - if i = l then δ else 0)
    (h1 : PSD m fun i l =>
      (∑ k ∈ Finset.range m, Z i k / a k * Z l k) - G1 x i l - if i = l then δ else 0)
    (h2 : x 0 * Sc (x 0) < η ^ 2) :
    ∀ᶠ L in atTop, binding m a (Z 0) ≤ wireBinding L + 6 * η := by
  have x0 := hx.pos 0 hm
  --> x0 : 0 < x 0
  have h3 := ((tendsto_S x0 (hx.ne_two 0 hm)).const_mul (x 0)).eventually (ge_mem_nhds h2)
  --> h3 : ∀ᶠ (x_1 : ℕ) in atTop, x 0 * ∑ k ∈ Finset.range (x_1 / 2), (3 / 5 * amp x_1 k) ^ 2 / (eps x_1 k + x 0) ≤ η ^ 2
  refine (h3.and ((eventually_posDef hδ h0 (fun L => ?s0) fun i l => ?t0).and
    (eventually_posDef hδ h1 (fun L => ?s1) fun i l => ?t1))).mono fun L h => Dom.binding_le hη
      (dom_lower hη (fun i => ha i i.2) (fun k => eps_pos k.2) ⟨0, hm⟩ (Z := of fun i k => Z i k)
        (W := of fun i k => 3 / 5 * amp L k * eps L k / (eps L k + x i)) h.2.1 h.2.2
        (le_trans ?r h.1))
  --> L : ℕ
  --> ⊢ ((of fun i k => Z ↑i ↑k) * (of fun i k => Z ↑i ↑k)ᵀ - (of fun i k => 3 / 5 * amp L ↑k * eps L ↑k / (eps L ↑k + x ↑i)) * (of fun i k => 3 / 5 * amp L ↑k * eps L ↑k / (eps L ↑k + x ↑i))ᵀ)ᵀ = (of fun i k => Z ↑i ↑k) * (of fun i k => Z ↑i ↑k)ᵀ - (of fun i k => 3 / 5 * amp L ↑k * eps L ↑k / (eps L ↑k + x ↑i)) * (of fun i k => 3 / 5 * amp L ↑k * eps L ↑k / (eps L ↑k + x ↑i))ᵀ
  case s0 => simp
  case s1 => simp [Matrix.mul_assoc]
  --> i l : Fin m
  --> ⊢ Tendsto (fun L => ((of fun i k => Z ↑i ↑k) * (of fun i k => Z ↑i ↑k)ᵀ - (of fun i k => 3 / 5 * amp L ↑k * eps L ↑k / (eps L ↑k + x ↑i)) * (of fun i k => 3 / 5 * amp L ↑k * eps L ↑k / (eps L ↑k + x ↑i))ᵀ) i l) atTop (𝓝 (∑ k ∈ Finset.range m, Z (↑i) k * Z (↑l) k - G2 x ↑i ↑l))
  case t0 =>
    refine ((tendsto_G2 hx i.2 l.2).const_sub _).congr fun L => ?_
    --> L : ℕ
    --> ⊢ … - ∑ k ∈ Finset.range (L / 2), (3 / 5 * amp L k) ^ 2 * eps L k ^ 2 / ((eps L k + x ↑i) * (eps L k + x ↑l)) = ((of fun i k => Z ↑i ↑k) * (of fun i k => Z ↑i ↑k)ᵀ - (of fun i k => 3 / 5 * amp L ↑k * eps L ↑k / (eps L ↑k + x ↑i)) * (of fun i k => 3 / 5 * amp L ↑k * eps L ↑k / (eps L ↑k + x ↑i))ᵀ) i l
    simp only [Finset.sum_range, Matrix.sub_apply, mul_apply, transpose_apply, of_apply, ← div_div]
    --> ⊢ ∑ i_1, Z ↑i ↑i_1 * Z ↑l ↑i_1 - ∑ i_1, (3 / 5 * amp L ↑i_1) ^ 2 * eps L ↑i_1 ^ 2 / (eps L ↑i_1 + x ↑i) / (eps L ↑i_1 + x ↑l) = ∑ i_1, Z ↑i ↑i_1 * Z ↑l ↑i_1 - ∑ j, 3 / 5 * amp L ↑j * eps L ↑j / (eps L ↑j + x ↑i) * (3 / 5 * amp L ↑j * eps L ↑j / (eps L ↑j + x ↑l))
    congr! 2
    --> x✝ : Fin (L / 2);  a✝ : x✝ ∈ Finset.univ
    --> ⊢ (3 / 5 * amp L ↑x✝) ^ 2 * eps L ↑x✝ ^ 2 / (eps L ↑x✝ + x ↑i) / (eps L ↑x✝ + x ↑l) = 3 / 5 * amp L ↑x✝ * eps L ↑x✝ / (eps L ↑x✝ + x ↑i) * (3 / 5 * amp L ↑x✝ * eps L ↑x✝ / (eps L ↑x✝ + x ↑l))
    ring
  --> i l : Fin m
  --> ⊢ Tendsto (fun L => ((of fun i k => Z ↑i ↑k) * diagonal (fun i => a ↑i)⁻¹ * (of fun i k => Z ↑i ↑k)ᵀ - (of fun i k => 3 / 5 * amp L ↑k * eps L ↑k / (eps L ↑k + x ↑i)) * diagonal (fun k => eps L ↑k)⁻¹ * (of fun i k => 3 / 5 * amp L ↑k * eps L ↑k / (eps L ↑k + x ↑i))ᵀ) i l) atTop (𝓝 (∑ k ∈ Finset.range m, Z (↑i) k / a k * Z (↑l) k - G1 x ↑i ↑l))
  case t1 =>
    refine ((tendsto_G1 hx i.2 l.2).const_sub _).congr fun L => ?_
    --> L : ℕ
    --> ⊢ … - ∑ k ∈ Finset.range (L / 2), (3 / 5 * amp L k) ^ 2 * eps L k / ((eps L k + x ↑i) * (eps L k + x ↑l)) = ((of fun i k => Z ↑i ↑k) * diagonal (fun i => a ↑i)⁻¹ * (of fun i k => Z ↑i ↑k)ᵀ - (of fun i k => 3 / 5 * amp L ↑k * eps L ↑k / (eps L ↑k + x ↑i)) * diagonal (fun k => eps L ↑k)⁻¹ * (of fun i k => 3 / 5 * amp L ↑k * eps L ↑k / (eps L ↑k + x ↑i))ᵀ) i l
    simp only [Finset.sum_range, Matrix.sub_apply, mul_diagonal_mul_apply, of_apply, ← div_div,
      Pi.inv_apply, ← div_eq_mul_inv]
    --> ⊢ ∑ i_1, Z ↑i ↑i_1 / a ↑i_1 * Z ↑l ↑i_1 - ∑ i_1, (3 / 5 * amp L ↑i_1) ^ 2 * eps L ↑i_1 / (eps L ↑i_1 + x ↑i) / (eps L ↑i_1 + x ↑l) = ∑ i_1, Z ↑i ↑i_1 / a ↑i_1 * Z ↑l ↑i_1 - ∑ k, … / eps L ↑k * (3 / 5 * amp L ↑k * eps L ↑k / (eps L ↑k + x ↑l))
    congr! 2 with k
    --> k : Fin (L / 2);  a✝ : k ∈ Finset.univ
    --> ⊢ (3 / 5 * amp L ↑k) ^ 2 * eps L ↑k / (eps L ↑k + x ↑i) / (eps L ↑k + x ↑l) = …
    field_simp
  --> L : ℕ
  --> ⊢ ((fun k => 3 / 5 * amp L ↑k) - of (fun i k => 3 / 5 * amp L ↑k * eps L ↑k / (eps L ↑k + x ↑i)) ⟨0, hm⟩) ⬝ᵥ ((fun k => 3 / 5 * amp L ↑k) - of (fun i k => 3 / 5 * amp L ↑k * eps L ↑k / (eps L ↑k + x ↑i)) ⟨0, hm⟩) ≤ x 0 * ∑ k ∈ Finset.range (L / 2), (3 / 5 * amp L k) ^ 2 / (eps L k + x 0)
  case r =>
    rw [Finset.sum_range, Finset.mul_sum]
    --> ⊢ … ≤ ∑ i, x 0 * ((3 / 5 * amp L ↑i) ^ 2 / (eps L ↑i + x 0))
    refine Finset.sum_le_sum fun k _ => ?_
    --> k : Fin (L / 2);  x✝ : k ∈ Finset.univ
    --> ⊢ … k * … k ≤ x 0 * ((3 / 5 * amp L ↑k) ^ 2 / (eps L ↑k + x 0))
    have he := eps_pos k.2
    --> he : 0 < eps L ↑k
    simp only [Pi.sub_apply, of_apply]
    --> ⊢ (3 / 5 * amp L ↑k - 3 / 5 * amp L ↑k * eps L ↑k / (eps L ↑k + x 0)) * (3 / 5 * amp L ↑k - 3 / 5 * amp L ↑k * eps L ↑k / (eps L ↑k + x 0)) ≤ …
    generalize 3 / 5 * amp L k = v, eps L k = e at he
    --> v e : ℝ;  he : 0 < e  ⊢ (v - v * e / (e + x 0)) * (v - v * e / (e + x 0)) ≤ x 0 * (v ^ 2 / (e + x 0))
    field_simp
    --> ⊢ v ^ 2 * (e + x 0 - e) ^ 2 ≤ v ^ 2 * x 0 * (e + x 0)
    nlinarith [mul_nonneg (sq_nonneg v) (mul_pos he x0).le]

end AIM.Limit

end

section -- AIM.Limit


/-! The limit of the infinite wire, compared with a fixed star model. -/

namespace AIM

open Limit Finset

theorem value_le_star {m : ℕ} {x a b r : ℕ → ℝ} {Z : ℕ → ℕ → ℝ} {δ η : ℝ} (hδ : 0 < δ) (hη : 0 < η)
    (hx : Poles m x) (hr : ∀ i, r i = Sc (x i) - ∑ k ∈ range m, Z i k * b k)
    (h0 : PSD m fun i l => (∑ k ∈ range m, Z i k * Z l k) - G0 x i l - if i = l then δ else 0)
    (h1 : PSD m fun i l =>
      (∑ k ∈ range m, Z i k * a k * Z l k) - G1 x i l - r i * r l / η - if i = l then δ else 0) :
    value ≤ E0 (2 * m + 1) (starH m a b) + 2 * (∑ k ∈ range m, a k) + 1 + 8 * η :=
  value_le_of_eventually hη (eventually_upper hδ hη hx hr h0 h1)

theorem star_le_value {m : ℕ} {x a : ℕ → ℝ} {Z : ℕ → ℕ → ℝ} {δ η : ℝ} (hδ : 0 < δ) (hη : 0 < η)
    (hx : Poles m x) (hm : 0 < m) (ha : ∀ k, k < m → 0 < a k)
    (h0 : PSD m fun i l => (∑ k ∈ range m, Z i k * Z l k) - G2 x i l - if i = l then δ else 0)
    (h1 : PSD m fun i l => (∑ k ∈ range m, Z i k / a k * Z l k) - G1 x i l - if i = l then δ else 0)
    (h2 : x 0 * Sc (x 0) < η ^ 2) :
    E0 (2 * m + 1) (starH m a (Z 0)) + 2 * (∑ k ∈ range m, a k) + 1 - 8 * η ≤ value :=
  le_value_of_eventually hη (eventually_lower hδ hη hx hm ha h0 h1 h2)

end AIM

end

section -- AIM.Model.Star


/-! The bounds by the star model, in the shape in which num/m0_*.py assert their hypotheses. -/

namespace AIM.Model

open Finset Limit

def PolesOk (m : ℕ) (x : ℕ → ℝ) : Prop := ∀ i, i < m → 0 < x i ∧ x i ≠ 2 ∧ ∀ l, l < i → x l < x i

theorem PolesOk.poles {m : ℕ} {x : ℕ → ℝ} (H : PolesOk m x) : Poles m x :=
  ⟨fun i hi => (H i hi).1, fun i hi => (H i hi).2.1, fun i hi => (H i hi).2.2⟩

theorem star_upper (m : ℕ) (x a b : ℕ → ℝ) (Z : ℕ → ℕ → ℝ) (δ η : ℝ) (hδ : 0 < δ) (hη : 0 < η)
    (H : PolesOk m x ∧
      (PSD m fun i l => (∑ k ∈ range m, Z i k * Z l k) - G0 x i l - if i = l then δ else 0) ∧
      PSD m fun i l => (∑ k ∈ range m, Z i k * a k * Z l k) - G1 x i l
        - (Sc (x i) - ∑ k ∈ range m, Z i k * b k) * (Sc (x l) - ∑ k ∈ range m, Z l k * b k) / η
        - if i = l then δ else 0) :
    value ≤ E0 (2 * m + 1) (starH m a b) + (2 * (∑ k ∈ range m, a k) + 1 + 8 * η) := by
  linarith [value_le_star hδ hη H.1.poles (fun _ => rfl) H.2.1 H.2.2]

theorem star_lower (m : ℕ) (x a : ℕ → ℝ) (Z : ℕ → ℕ → ℝ) (δ η : ℝ) (hδ : 0 < δ) (hη : 0 < η)
    (H : PolesOk m x ∧ 0 < m ∧ (∀ k, k < m → 0 < a k) ∧
      (PSD m fun i l => (∑ k ∈ range m, Z i k * Z l k) - G2 x i l - if i = l then δ else 0) ∧
      (PSD m fun i l => (∑ k ∈ range m, Z i k / a k * Z l k) - G1 x i l - if i = l then δ else 0) ∧
      x 0 * Sc (x 0) < η ^ 2) :
    E0 (2 * m + 1) (starH m a (Z 0)) + (2 * (∑ k ∈ range m, a k) + 1 - 8 * η) ≤ value := by
  obtain ⟨hx, hm, ha, h0, h1, h2⟩ := H
  --> hx : PolesOk m x;  hm : 0 < m;  ha : ∀ k < m, 0 < a k
  --> h0 : PSD m fun i l => ∑ k ∈ range m, Z i k * Z l k - G2 x i l - if i = l then δ else 0
  --> h1 : PSD m fun i l => ∑ k ∈ range m, Z i k / a k * Z l k - G1 x i l - if i = l then δ else 0
  --> h2 : x 0 * Sc (x 0) < η ^ 2
  linarith [star_le_value hδ hη hx.poles hm ha h0 h1 h2]

end AIM.Model

end

section -- AIM.Model.Compare


/-! One-particle certificates, in the shape in which gen/model/cmp.py asserts them. -/

namespace AIM.Model

open Finset

noncomputable section

/-- The symmetric matrix with a given lower triangle. -/
def lowSym (f : ℕ → ℕ → ℝ) (i j : ℕ) : ℝ := f (max i j) (min i j)

theorem lowSym_comm (f : ℕ → ℕ → ℝ) (i j : ℕ) : lowSym f i j = lowSym f j i := by
  rw [lowSym, lowSym, max_comm, min_comm]

theorem isSym_lowSym (n : ℕ) (f : ℕ → ℕ → ℝ) : IsSym n (lowSym f) :=
  fun i _ j _ => lowSym_comm f i j

/-- The block matrix `c ⊕ K`. -/
def border (c : ℝ) (K : ℕ → ℕ → ℝ) (i k : ℕ) : ℝ :=
  if i = 0 then (if k = 0 then c else 0) else if k = 0 then 0 else K (i - 1) (k - 1)

theorem psd_border {m : ℕ} {K : ℕ → ℕ → ℝ} (H : PSD m K) : PSD (m + 1) (border 0 K) := by
  intro x
  simpa [sum_range_succ', border] using H fun i => x (i + 1)

def Cmp (n m : ℕ) (h g K Y B : ℕ → ℕ → ℝ) : Prop :=
  0 < n ∧ 0 < m ∧ PSD (m - 1) (lowSym Y) ∧
    (PSD (m - 1) fun k l =>
      (if k = l then 1 else 0) - (∑ i ∈ range (n - 1), K i k * K i l) - lowSym Y k l) ∧
    PSD n (lowSym B) ∧ PSD n fun i j => h i j - sandwich m (border 1 K) g i j + lowSym B i j

theorem Cmp.le {n m : ℕ} {h g : ℕ → ℕ → ℝ} (K Y B : ℕ → ℕ → ℝ) (hh : IsSym n h) (hg : IsSym m g)
    (H : Cmp n m h g K Y B) :
    E0 m g ≤ E0 n h + (2 * (∑ k ∈ range (m - 1), ∑ l ∈ range (m - 1),
      g (k + 1) (l + 1) * lowSym Y k l) + 2 * ∑ i ∈ range n, lowSym B i i) := by
  obtain ⟨hn, hm, Y0, Y1, B0, B1⟩ := H
  --> hn : 0 < n;  hm : 0 < m;  Y0 : PSD (m - 1) (lowSym Y)
  --> Y1 : PSD (m - 1) fun k l => (if k = l then 1 else 0) - ∑ i ∈ range (n - 1), K i k * K i l - lowSym Y k l
  --> B0 : PSD n (lowSym B);  B1 : PSD n fun i j => h i j - sandwich m (border 1 K) g i j + lowSym B i j
  obtain ⟨n, rfl⟩ := Nat.exists_eq_add_one.2 hn
  --> hh : IsSym (n + 1) h;  hn : 0 < n + 1
  --> Y1 : PSD (m - 1) fun k l => (if k = l then 1 else 0) - ∑ i ∈ range (n + 1 - 1), K i k * K i l - lowSym Y k l
  --> B0 : PSD (n + 1) (lowSym B)
  --> B1 : PSD (n + 1) fun i j => h i j - sandwich m (border 1 K) g i j + lowSym B i j
  --> ⊢ E0 m g ≤ E0 (n + 1) h + (… + 2 * ∑ i ∈ range (n + 1), lowSym B i i)
  obtain ⟨m, rfl⟩ := Nat.exists_eq_add_one.2 hm
  --> hg : IsSym (m + 1) g;  hm : 0 < m + 1;  Y0 : PSD (m + 1 - 1) (lowSym Y)
  --> Y1 : PSD (m + 1 - 1) fun k l => (if k = l then 1 else 0) - ∑ i ∈ range (n + 1 - 1), K i k * K i l - lowSym Y k l
  --> B1 : PSD (n + 1) fun i j => h i j - sandwich (m + 1) (border 1 K) g i j + lowSym B i j
  --> ⊢ E0 (m + 1) g ≤ E0 (n + 1) h + (2 * ∑ k ∈ range (m + 1 - 1), ∑ l ∈ range (m + 1 - 1), g (k + 1) (l + 1) * lowSym Y k l + …)
  simp only [Nat.add_sub_cancel] at Y0 Y1 ⊢
  --> Y0 : PSD m (lowSym Y)
  --> Y1 : PSD m fun k l => (if k = l then 1 else 0) - ∑ x ∈ range n, K x k * K x l - lowSym Y k l
  --> ⊢ E0 (m + 1) g ≤ E0 (n + 1) h + (2 * ∑ x ∈ range m, ∑ x_1 ∈ range m, g (x + 1) (x_1 + 1) * lowSym Y x x_1 + …)
  refine (E0_compare (Y := border 0 (lowSym Y)) hn hm hh hg ?_ (isSym_lowSym _ B) ?_
    (psd_border Y0) ?_ B0 B1).trans_eq ?_
  --> ⊢ IsSym (m + 1) (border 0 (lowSym Y))
  · rintro (_ | i) - (_ | j) - <;> simp [border, lowSym_comm]
  --> ⊢ ∀ i < n + 1, border 1 K i 0 = if i = 0 then 1 else 0
  · simp [border]
  --> ⊢ PSD (m + 1) fun k l => (if k = l then 1 else 0) - ∑ i ∈ range (n + 1), border 1 K i k * border 1 K i l - border 0 (lowSym Y) k l
  · convert psd_border Y1 using 1
    --> ⊢ (fun k l => …) = border 0 fun k l => (if k = l then 1 else 0) - ∑ x ∈ range n, K x k * K x l - lowSym Y k l
    ext (_ | k) (_ | l) <;> simp [sum_range_succ', border]
  --> ⊢ E0 (n + 1) h + 2 * ∑ k ∈ range (m + 1), ∑ l ∈ range (m + 1), g k l * border 0 (lowSym Y) k l + … = E0 (n + 1) h + (2 * ∑ x ∈ range m, ∑ x_1 ∈ range m, g (x + 1) (x_1 + 1) * lowSym Y x x_1 + 2 * ∑ i ∈ range (n + 1), lowSym B i i)
  · rw [add_assoc]
    --> ⊢ E0 (n + 1) h + (… + …) = …
    congr 3
    --> ⊢ ∑ k ∈ range (m + 1), ∑ l ∈ range (m + 1), g k l * border 0 (lowSym Y) k l = ∑ x ∈ range m, ∑ x_1 ∈ range m, g (x + 1) (x_1 + 1) * lowSym Y x x_1
    simp [sum_range_succ', border]

end

end AIM.Model

end

section -- AIM.Model.Mixed


/-! The checker's `psd` loses precision if the diagonal is very uneven. This congruence evens it out. -/

namespace AIM.Model

open Finset

def mixed (M : ℕ → ℕ → ℝ) (a i j : ℕ) : ℝ := M i j + M i a + M a j + M a a

theorem psd_of_mixed {n : ℕ} (M : ℕ → ℕ → ℝ) (a : ℕ) (H : a < n ∧ PSD n (mixed M a)) : PSD n M := by
  intro x
  obtain ⟨y, key⟩ : ∃ y : ℕ → ℝ, ∀ f : ℕ → ℝ,
      ∑ i ∈ range n, x i * f i = ∑ i ∈ range n, y i * (f i + f a) := by
    refine ⟨fun i => x i - if i = a then (∑ j ∈ range n, x j) / 2 else 0, fun f => ?_⟩
    --> f : ℕ → ℝ
    --> ⊢ ∑ i ∈ range n, x i * f i = ∑ i ∈ range n, (fun i => x i - if i = a then (∑ j ∈ range n, x j) / 2 else 0) i * (f i + f a)
    simp [sub_mul, mul_add, sum_add_distrib, H.1, ← sum_mul]
    --> ⊢ ∑ i ∈ range n, x i * f i = ∑ x_1 ∈ range n, x x_1 * f x_1 - (∑ j ∈ range n, x j) / 2 * f a + ((∑ j ∈ range n, x j) * f a - (∑ j ∈ range n, x j) / 2 * f a)
    ring
  refine (H.2 y).trans_eq ?_
  --> ⊢ ∑ i ∈ range n, ∑ j ∈ range n, y i * mixed M a i j * y j = ∑ i ∈ range n, ∑ j ∈ range n, x i * M i j * x j
  simp only [mul_assoc, ← mul_sum]
  --> ⊢ ∑ x ∈ range n, y x * ∑ i ∈ range n, mixed M a x i * y i = ∑ x_1 ∈ range n, x x_1 * ∑ i ∈ range n, M x_1 i * x i
  simp only [mul_comm (M _ _), key, ← sum_add_distrib, mixed]
  --> ⊢ ∑ x ∈ range n, y x * ∑ i ∈ range n, (M x i + M x a + M a i + M a a) * y i = ∑ x ∈ range n, y x * ∑ x_1 ∈ range n, (y x_1 * (M x x_1 + M x a) + y x_1 * (M a x_1 + M a a))
  congr! 3
  --> a✝¹ : x✝¹ ∈ range n;  a✝ : x✝ ∈ range n
  --> ⊢ (M x✝¹ x✝ + M x✝¹ a + M a x✝ + M a a) * y x✝ = y x✝ * (M x✝¹ x✝ + M x✝¹ a) + y x✝ * (M a x✝ + M a a)
  ring

end AIM.Model

end

section -- AIM.NRG.Lin


/-! Linear and quadratic functions of the first `n` coordinates of a sequence. -/

namespace AIM.NRG

open Finset

def IsLin (n : ℕ) (f : (ℕ → ℝ) → ℝ) : Prop := ∃ a : ℕ → ℝ, ∀ z, f z = ∑ i ∈ range n, a i * z i

def IsQuad (n : ℕ) (q : (ℕ → ℝ) → ℝ) : Prop :=
  ∃ Q : ℕ → ℕ → ℝ, ∀ z, q z = ∑ i ∈ range n, ∑ j ∈ range n, z i * Q i j * z j

variable {n : ℕ} {f g : (ℕ → ℝ) → ℝ}

theorem IsLin.zero : IsLin n fun _ => 0 := ⟨0, by simp⟩

theorem IsLin.coord {i : ℕ} (h : i < n) : IsLin n fun z => z i :=
  ⟨fun j => if j = i then 1 else 0, by simp [h]⟩

theorem IsLin.add (hf : IsLin n f) (hg : IsLin n g) : IsLin n fun z => f z + g z := by
  obtain ⟨⟨a, ha⟩, b, hb⟩ := And.intro hf hg
  --> a : ℕ → ℝ;  ha : ∀ (z : ℕ → ℝ), f z = ∑ i ∈ range n, a i * z i;  b : ℕ → ℝ
  --> hb : ∀ (z : ℕ → ℝ), g z = ∑ i ∈ range n, b i * z i
  exact ⟨a + b, fun z => by simp [ha, hb, add_mul, sum_add_distrib]⟩

theorem IsLin.sub (hf : IsLin n f) (hg : IsLin n g) : IsLin n fun z => f z - g z := by
  obtain ⟨⟨a, ha⟩, b, hb⟩ := And.intro hf hg
  --> a : ℕ → ℝ;  ha : ∀ (z : ℕ → ℝ), f z = ∑ i ∈ range n, a i * z i;  b : ℕ → ℝ
  --> hb : ∀ (z : ℕ → ℝ), g z = ∑ i ∈ range n, b i * z i
  exact ⟨a - b, fun z => by simp [ha, hb, sub_mul, sum_sub_distrib]⟩

theorem IsLin.smul (hf : IsLin n f) (c : ℝ) : IsLin n fun z => c * f z := by
  obtain ⟨a, ha⟩ := hf
  --> a : ℕ → ℝ;  ha : ∀ (z : ℕ → ℝ), f z = ∑ i ∈ range n, a i * z i
  exact ⟨c • a, fun z => by simp [ha, mul_sum, mul_assoc]⟩

theorem IsLin.sum {f : ℕ → (ℕ → ℝ) → ℝ} {m : ℕ} (hf : ∀ i, i < m → IsLin n (f i)) :
    IsLin n fun z => ∑ i ∈ range m, f i z := by
  induction m with
  --> hf : ∀ i < 0, IsLin n (f i)  ⊢ IsLin n fun z => ∑ i ∈ range 0, f i z
  | zero => exact .zero
  | succ m ih =>
    --> ih : (∀ i < m, IsLin n (f i)) → IsLin n fun z => ∑ i ∈ range m, f i z
    --> hf : ∀ i < m + 1, IsLin n (f i)  ⊢ IsLin n fun z => ∑ i ∈ range (m + 1), f i z
    simp only [sum_range_succ]
    --> ⊢ IsLin n fun z => ∑ i ∈ range m, f i z + f m z
    exact (ih fun i hi => hf i (by omega)).add (hf m (by omega))

theorem IsLin.ite {p : Prop} [Decidable p] (hf : p → IsLin n f) (hg : IsLin n g) :
    IsLin n fun z => if p then f z else g z := by
  split_ifs with h
  --> h : p  ⊢ IsLin n fun z => f z
  exacts [hf h, hg]

theorem IsLin.congr (hf : IsLin n f) {x y : ℕ → ℝ} (h : ∀ i, i < n → x i = y i) : f x = f y := by
  obtain ⟨a, ha⟩ := hf
  --> a : ℕ → ℝ;  ha : ∀ (z : ℕ → ℝ), f z = ∑ i ∈ range n, a i * z i
  rw [ha, ha]
  --> ⊢ ∑ i ∈ range n, a i * x i = ∑ i ∈ range n, a i * y i
  exact sum_congr rfl fun i hi => by rw [h i (mem_range.1 hi)]

theorem IsLin.mul (hf : IsLin n f) (hg : IsLin n g) : IsQuad n fun z => f z * g z := by
  obtain ⟨⟨a, ha⟩, b, hb⟩ := And.intro hf hg
  --> a : ℕ → ℝ;  ha : ∀ (z : ℕ → ℝ), f z = ∑ i ∈ range n, a i * z i;  b : ℕ → ℝ
  --> hb : ∀ (z : ℕ → ℝ), g z = ∑ i ∈ range n, b i * z i
  refine ⟨fun i j => a i * b j, fun z => ?_⟩
  --> z : ℕ → ℝ
  --> ⊢ (fun z => f z * g z) z = ∑ i ∈ range n, ∑ j ∈ range n, z i * (fun i j => a i * b j) i j * z j
  simp only [ha, hb, sum_mul_sum]
  --> ⊢ ∑ i ∈ range n, ∑ j ∈ range n, a i * z i * (b j * z j) = ∑ x ∈ range n, ∑ x_1 ∈ range n, z x * (a x * b x_1) * z x_1
  exact sum_congr rfl fun i _ => sum_congr rfl fun j _ => by ring

theorem IsLin.sq (hf : IsLin n f) : IsQuad n fun z => f z ^ 2 := by
  simpa only [pow_two] using hf.mul hf

theorem IsQuad.zero : IsQuad n fun _ => 0 := ⟨0, by simp⟩

theorem IsQuad.add (hf : IsQuad n f) (hg : IsQuad n g) : IsQuad n fun z => f z + g z := by
  obtain ⟨⟨a, ha⟩, b, hb⟩ := And.intro hf hg
  --> a : ℕ → ℕ → ℝ;  ha : ∀ (z : ℕ → ℝ), f z = ∑ i ∈ range n, ∑ j ∈ range n, z i * a i j * z j
  --> b : ℕ → ℕ → ℝ;  hb : ∀ (z : ℕ → ℝ), g z = ∑ i ∈ range n, ∑ j ∈ range n, z i * b i j * z j
  exact ⟨a + b, fun z => by simp [ha, hb, add_mul, mul_add, sum_add_distrib]⟩

theorem IsQuad.sub (hf : IsQuad n f) (hg : IsQuad n g) : IsQuad n fun z => f z - g z := by
  obtain ⟨⟨a, ha⟩, b, hb⟩ := And.intro hf hg
  --> a : ℕ → ℕ → ℝ;  ha : ∀ (z : ℕ → ℝ), f z = ∑ i ∈ range n, ∑ j ∈ range n, z i * a i j * z j
  --> b : ℕ → ℕ → ℝ;  hb : ∀ (z : ℕ → ℝ), g z = ∑ i ∈ range n, ∑ j ∈ range n, z i * b i j * z j
  exact ⟨a - b, fun z => by simp [ha, hb, sub_mul, mul_sub, sum_sub_distrib]⟩

theorem IsQuad.smul (hf : IsQuad n f) (c : ℝ) : IsQuad n fun z => c * f z := by
  obtain ⟨a, ha⟩ := hf
  --> a : ℕ → ℕ → ℝ;  ha : ∀ (z : ℕ → ℝ), f z = ∑ i ∈ range n, ∑ j ∈ range n, z i * a i j * z j
  exact ⟨c • a, fun z => by simp [ha, mul_sum, mul_assoc, mul_left_comm c]⟩

theorem IsQuad.sum {f : ℕ → (ℕ → ℝ) → ℝ} {m : ℕ} (hf : ∀ i, i < m → IsQuad n (f i)) :
    IsQuad n fun z => ∑ i ∈ range m, f i z := by
  induction m with
  --> hf : ∀ i < 0, IsQuad n (f i)  ⊢ IsQuad n fun z => ∑ i ∈ range 0, f i z
  | zero => exact .zero
  | succ m ih =>
    --> ih : (∀ i < m, IsQuad n (f i)) → IsQuad n fun z => ∑ i ∈ range m, f i z
    --> hf : ∀ i < m + 1, IsQuad n (f i)  ⊢ IsQuad n fun z => ∑ i ∈ range (m + 1), f i z
    simp only [sum_range_succ]
    --> ⊢ IsQuad n fun z => ∑ i ∈ range m, f i z + f m z
    exact (ih fun i hi => hf i (by omega)).add (hf m (by omega))

theorem IsQuad.congr (hf : IsQuad n f) {x y : ℕ → ℝ} (h : ∀ i, i < n → x i = y i) : f x = f y := …  -- left out, as it's much like another proof

end AIM.NRG

end

section -- AIM.NRG.One



/-! One spin species: splitting off one rotated orbital, and contractions of the block index. -/

namespace AIM.NRG

open Finset

noncomputable section

def ev (f : ℕ → ℝ) : ℕ → ℝ := fun u => f (2 * u)

def od (f : ℕ → ℝ) : ℕ → ℝ := fun u => f (2 * u + 1)

def mix (f g : ℕ → ℝ) : ℕ → ℝ := fun p => if p % 2 = 0 then f (p / 2) else g (p / 2)

theorem mix_even (f g : ℕ → ℝ) (u : ℕ) : mix f g (2 * u) = f u := by simp [mix]

theorem mix_odd (f g : ℕ → ℝ) (u : ℕ) : mix f g (2 * u + 1) = g u := by
  simp [mix, Nat.mul_add_div]

theorem ev_mix (f g : ℕ → ℝ) : ev (mix f g) = f := funext (mix_even f g)

theorem od_mix (f g : ℕ → ℝ) : od (mix f g) = g := funext (mix_odd f g)

theorem ev_add (f g : ℕ → ℝ) : ev (f + g) = ev f + ev g := rfl
theorem od_add (f g : ℕ → ℝ) : od (f + g) = od f + od g := rfl
theorem ev_smul (c : ℝ) (f : ℕ → ℝ) : ev (c • f) = c • ev f := rfl
theorem od_smul (c : ℝ) (f : ℕ → ℝ) : od (c • f) = c • od f := rfl
theorem ev_neg (f : ℕ → ℝ) : ev (-f) = -ev f := rfl
theorem od_neg (f : ℕ → ℝ) : od (-f) = -od f := rfl
theorem ev_zero : ev 0 = 0 := rfl
theorem od_zero : od 0 = 0 := rfl

theorem ext_ev_od {f g : ℕ → ℝ} (h0 : ev f = ev g) (h1 : od f = od g) : f = g := by
  funext p
  --> p : ℕ  ⊢ f p = g p
  obtain ⟨u, rfl | rfl⟩ := Nat.even_or_odd' p
  --> u : ℕ  ⊢ f (2 * u) = g (2 * u)
  exacts [congr_fun h0 u, congr_fun h1 u]

theorem sum_two_mul (n : ℕ) (F : ℕ → ℝ) :
    ∑ p ∈ range (2 * n), F p = ∑ u ∈ range n, (F (2 * u) + F (2 * u + 1)) := by
  induction n with
  --> ⊢ ∑ p ∈ range (2 * 0), F p = ∑ u ∈ range 0, (F (2 * u) + F (2 * u + 1))
  | zero => rfl
  --> ih : ∑ p ∈ range (2 * n), F p = ∑ u ∈ range n, (F (2 * u) + F (2 * u + 1))
  --> ⊢ ∑ p ∈ range (2 * (n + 1)), F p = ∑ u ∈ range (n + 1), (F (2 * u) + F (2 * u + 1))
  | succ n ih => rw [Nat.mul_succ, sum_range_succ, sum_range_succ, sum_range_succ, ih, add_assoc]

theorem sum_pow_succ (n : ℕ) (F : ℕ → ℝ) :
    ∑ p ∈ range (2 ^ (n + 1)), F p = ∑ u ∈ range (2 ^ n), (F (2 * u) + F (2 * u + 1)) := by
  rw [pow_succ', sum_two_mul]

theorem ip1_ev_od (n : ℕ) (f g : ℕ → ℝ) :
    ip1 (n + 1) f g = ip1 n (ev f) (ev g) + ip1 n (od f) (od g) := by
  rw [ip1, sum_pow_succ, sum_add_distrib]
  --> ⊢ ∑ x ∈ range (2 ^ n), f (2 * x) * g (2 * x) + ∑ x ∈ range (2 ^ n), f (2 * x + 1) * g (2 * x + 1) = …
  rfl

theorem ann_lin (i : ℕ) : IsLinearMap ℝ (ann i) := by
  constructor <;> intro _ _ <;> funext a <;>
    simp only [ann, Pi.add_apply, Pi.smul_apply, smul_eq_mul] <;> split_ifs <;> ring

theorem ann_zero_bit (x : Bool) (u : ℕ) (f : ℕ → ℝ) :
    ann 0 f (Nat.bit x u) = if x then 0 else f (Nat.bit true u) := by
  rw [ann, Nat.testBit_bit_zero, show 2 ^ 0 = Nat.bit true 0 from rfl, Nat.xor_bit]
  --> ⊢ (if x = true then 0 else jw 0 (Nat.bit x u) * f (Nat.bit (x != true) (u ^^^ 0))) = …
  cases x <;> simp [jw]

theorem ann_succ_bit (j : ℕ) (x : Bool) (u : ℕ) (f : ℕ → ℝ) :
    ann (j + 1) f (Nat.bit x u) = (if x then -1 else 1) * ann j (fun u => f (Nat.bit x u)) u := by
  rw [ann, ann, show 2 ^ (j + 1) = Nat.bit false (2 ^ j) from pow_succ' _ _, Nat.xor_bit, jw, jw,
    prod_range_succ']
  --> ⊢ (if (Nat.bit x u).testBit (j + 1) = true then 0 else ((∏ k ∈ range j, if (Nat.bit x u).testBit (k + 1) = true then -1 else 1) * if (Nat.bit x u).testBit 0 = true then -1 else 1) * f (Nat.bit (x != false) (u ^^^ 2 ^ j))) = (if x = true then -1 else 1) * if u.testBit j = true then 0 else (∏ k ∈ range j, if u.testBit k = true then -1 else 1) * f (Nat.bit x (u ^^^ 2 ^ j))
  simp only [Nat.testBit_bit_succ, Nat.testBit_bit_zero, Bool.bne_false]
  --> ⊢ (if u.testBit j = true then 0 else ((∏ x ∈ range j, if u.testBit x = true then -1 else 1) * if x = true then -1 else 1) * f (Nat.bit x (u ^^^ 2 ^ j))) = …
  split_ifs <;> ring

theorem ev_ann_zero (f : ℕ → ℝ) : ev (ann 0 f) = od f := funext fun u => ann_zero_bit false u f

theorem od_ann_zero (f : ℕ → ℝ) : od (ann 0 f) = 0 := funext fun u => ann_zero_bit true u f

theorem ev_ann_succ (j : ℕ) (f : ℕ → ℝ) : ev (ann (j + 1) f) = ann j (ev f) :=
  funext fun u => (ann_succ_bit j false u f).trans (one_mul _)

theorem od_ann_succ (j : ℕ) (f : ℕ → ℝ) : od (ann (j + 1) f) = -ann j (od f) :=
  funext fun u => (ann_succ_bit j true u f).trans (neg_one_mul _)

/-- The part of `f` in which the orbital `a = c g + s b` is empty. Its first orbital is `-s g + c b`. -/
def sp0 (c s : ℝ) (f : ℕ → ℝ) : ℕ → ℝ := mix (ev (ev f)) (-s • ev (od f) + c • od (ev f))

/-- The part in which `a` is full. -/
def sp1 (c s : ℝ) (f : ℕ → ℝ) : ℕ → ℝ := mix (c • ev (od f) + s • od (ev f)) (od (od f))

def wt (c s : ℝ) (i : ℕ) : ℝ := if i = 0 then -s else if i = 1 then c else 1

def loc (α β γ : ℝ) (i j : ℕ) : ℝ :=
  if 1 < i ∨ 1 < j then 0 else if i + j = 0 then α else if i + j = 1 then β else γ

def h2 (α β γ κ y0 y1 y2 y3 : ℝ) : ℝ :=
  κ * y0 * y0 + (κ + α) * y1 * y1 + (κ + γ) * y2 * y2 + (κ + α + γ) * y3 * y3 + 2 * β * y1 * y2

def annRot (c s : ℝ) (f : ℕ → ℝ) : ℕ → ℕ → ℝ
  | 0 => -s • ann 0 f + c • ann 1 f
  | j + 1 => ann (j + 2) f

/-- The quadratic form of a tail. -/
def tl (n : ℕ) (T : ℕ → ℕ → ℝ) (K : ℝ) (f : ℕ → ℝ) : ℝ := ip1 n f (dG n T f) + K * ip1 n f f

variable {c s : ℝ}

theorem ip1_sp (h : c ^ 2 + s ^ 2 = 1) (n : ℕ) (f g : ℕ → ℝ) : ip1 (n + 2) f g
    = ip1 (n + 1) (sp0 c s f) (sp0 c s g) + ip1 (n + 1) (sp1 c s f) (sp1 c s g) := by
  simp only [ip1_ev_od, sp0, sp1, ev_mix, od_mix, Fock.ip1_add_left, Fock.ip1_add_right,
    Fock.ip1_smul_left, Fock.ip1_smul_right]
  linear_combination -(ip1 n (ev (od f)) (ev (od g)) + ip1 n (od (ev f)) (od (ev g))) * h

theorem sp_annRot (h : c ^ 2 + s ^ 2 = 1) (f : ℕ → ℝ) (j : ℕ) :
    sp0 c s (annRot c s f j) = ann j (sp0 c s f) ∧
      sp1 c s (annRot c s f j) = (-1 : ℝ) • ann j (sp1 c s f) := by
  cases j <;> constructor <;> apply ext_ev_od <;>
    simp only [sp0, sp1, annRot, ev_mix, od_mix, ev_add, od_add, ev_smul, od_smul, ev_neg, od_neg,
      ev_zero, od_zero, ev_ann_zero, od_ann_zero, ev_ann_succ, od_ann_succ, (ann_lin _).map_add,
      (ann_lin _).map_smul] <;> match_scalars <;> linarith

theorem sum_wt (n : ℕ) (f g a : ℕ → ℝ) (N : ℕ) :
    ∑ j ∈ range (n + 2), wt c s j * (a (j - 1) * ip1 N g (ann j f))
      = ∑ j ∈ range (n + 1), a j * ip1 N g (annRot c s f j) := by
  simp only [sum_range_succ', annRot, Fock.ip1_add_right, Fock.ip1_smul_right]
  --> ⊢ ∑ k ∈ range n, wt c s (k + 1 + 1) * (a (k + 1 + 1 - 1) * ip1 N g (ann (k + 1 + 1) f)) + wt c s (0 + 1) * (a (0 + 1 - 1) * ip1 N g (ann (0 + 1) f)) + wt c s 0 * (a (0 - 1) * ip1 N g (ann 0 f)) = ∑ x ∈ range n, a (x + 1) * ip1 N g (ann (x + 2) f) + a 0 * (-s * ip1 N g (ann 0 f) + c * ip1 N g (ann 1 f))
  simp [wt]
  --> ⊢ ∑ x ∈ range n, a (x + 1) * ip1 N g (ann (x + 1 + 1) f) + c * (a 0 * ip1 N g (ann 1 f)) + -(s * (a 0 * ip1 N g (ann 0 f))) = … + a 0 * (-(s * ip1 N g (ann 0 f)) + c * ip1 N g (ann 1 f))
  ring

theorem dG_wt (h : c ^ 2 + s ^ 2 = 1) (n : ℕ) (T : ℕ → ℕ → ℝ) (f : ℕ → ℝ) :
    ip1 (n + 2) f (dG (n + 2) (fun i j => wt c s i * wt c s j * T (i - 1) (j - 1)) f)
      = ip1 (n + 1) (sp0 c s f) (dG (n + 1) T (sp0 c s f))
        + ip1 (n + 1) (sp1 c s f) (dG (n + 1) T (sp1 c s f)) := by
  simp only [Fock.ip1_dG le_rfl, mul_assoc, ← mul_sum, sum_wt, ← sum_add_distrib]
  --> ⊢ ∑ x ∈ range (n + 2), wt c s x * ∑ j ∈ range (n + 1), T (x - 1) j * ip1 (n + 2) (ann x f) (annRot c s f j) = ∑ x ∈ range (n + 1), ∑ x_1 ∈ range (n + 1), (T x x_1 * ip1 (n + 1) (ann x (sp0 c s f)) (ann x_1 (sp0 c s f)) + T x x_1 * ip1 (n + 1) (ann x (sp1 c s f)) (ann x_1 (sp1 c s f)))
  simp only [mul_sum]
  --> ⊢ ∑ x ∈ range (n + 2), ∑ i ∈ range (n + 1), wt c s x * (T (x - 1) i * ip1 (n + 2) (ann x f) (annRot c s f i)) = …
  rw [sum_comm, sum_comm (t := range (n + 1))]
  --> ⊢ ∑ y ∈ range (n + 1), ∑ x ∈ range (n + 2), wt c s x * (T (x - 1) y * ip1 (n + 2) (ann x f) (annRot c s f y)) = ∑ y ∈ range (n + 1), ∑ x ∈ range (n + 1), (T x y * ip1 (n + 1) (ann x (sp0 c s f)) (ann y (sp0 c s f)) + T x y * ip1 (n + 1) (ann x (sp1 c s f)) (ann y (sp1 c s f)))
  refine sum_congr rfl fun j _ => ?_
  --> j : ℕ;  x✝ : j ∈ range (n + 1)
  --> ⊢ ∑ x ∈ range (n + 2), wt c s x * (T (x - 1) j * ip1 (n + 2) (ann x f) (annRot c s f j)) = ∑ x ∈ range (n + 1), (T x j * ip1 (n + 1) (ann x (sp0 c s f)) (ann j (sp0 c s f)) + T x j * ip1 (n + 1) (ann x (sp1 c s f)) (ann j (sp1 c s f)))
  simp only [Fock.ip1_comm _ (ann _ f)]
  --> ⊢ ∑ x ∈ range (n + 2), wt c s x * (T (x - 1) j * ip1 (n + 2) (annRot c s f j) (ann x f)) = …
  rw [sum_wt n f _ (T · j)]
  --> ⊢ ∑ j_1 ∈ range (n + 1), T j_1 j * ip1 (n + 2) (annRot c s f j) (annRot c s f j_1) = …
  refine sum_congr rfl fun i _ => ?_
  --> i : ℕ;  x✝ : i ∈ range (n + 1)
  --> ⊢ T i j * ip1 (n + 2) (annRot c s f j) (annRot c s f i) = T i j * ip1 (n + 1) (ann i (sp0 c s f)) (ann j (sp0 c s f)) + T i j * ip1 (n + 1) (ann i (sp1 c s f)) (ann j (sp1 c s f))
  rw [Fock.ip1_comm, ip1_sp h]
  --> ⊢ T i j * (ip1 (n + 1) (sp0 c s (annRot c s f i)) (sp0 c s (annRot c s f j)) + ip1 (n + 1) (sp1 c s (annRot c s f i)) (sp1 c s (annRot c s f j))) = …
  simp only [sp_annRot h, Fock.ip1_smul_left, Fock.ip1_smul_right]
  --> ⊢ T i j * (… + -1 * (-1 * …)) = T i j * ip1 (n + 1) (ann i (sp0 c s f)) (ann j (sp0 c s f)) + T i j * ip1 (n + 1) (ann i (sp1 c s f)) (ann j (sp1 c s f))
  ring

theorem dG_loc (n : ℕ) (α β γ κ : ℝ) (f : ℕ → ℝ) :
    ip1 (n + 2) f (dG (n + 2) (loc α β γ) f) + κ * ip1 (n + 2) f f
      = ∑ t ∈ range (2 ^ n), h2 α β γ κ (ev (ev f) t) (ev (od f) t) (od (ev f) t) (od (od f) t) := by
  have e (i : ℕ) : 1 < i + 1 + 1 := by omega
  simp only [Fock.ip1_dG le_rfl, sum_range_succ', loc, e, true_or, or_true, if_true, zero_mul,
    sum_const_zero, zero_add]
  --> ⊢ (if 1 < 1 ∨ 1 < 1 then 0 else if 1 + 1 = 0 then α else if 1 + 1 = 1 then β else γ) * ip1 (n + 2) (ann 1 f) (ann 1 f) + (if 1 < 1 ∨ 1 < 0 then 0 else if 1 + 0 = 0 then α else β) * ip1 (n + 2) (ann 1 f) (ann 0 f) + ((if 1 < 0 ∨ 1 < 1 then 0 else if 1 = 0 then α else β) * ip1 (n + 2) (ann 0 f) (ann 1 f) + (if 1 < 0 ∨ 1 < 0 then 0 else α) * ip1 (n + 2) (ann 0 f) (ann 0 f)) + κ * ip1 (n + 2) f f = …
  simp only [ip1_ev_od, ev_ann_zero, od_ann_zero, ev_ann_succ, od_ann_succ, ev_neg, od_neg, ev_zero,
    od_zero]
  simp only [ip1, mul_sum, ← sum_add_distrib]
  refine sum_congr rfl fun t _ => ?_
  --> t : ℕ;  x✝ : t ∈ range (2 ^ n)  ⊢ (long)
  simp [h2]
  ring

theorem tl_step (h : c ^ 2 + s ^ 2 = 1) (n : ℕ) (α β γ K K' : ℝ) (T : ℕ → ℕ → ℝ) (f : ℕ → ℝ) :
    tl (n + 2) (fun i j => loc α β γ i j + wt c s i * wt c s j * T (i - 1) (j - 1)) K f
      = ∑ t ∈ range (2 ^ n), h2 α β γ (K - K') (ev (ev f) t) (ev (od f) t) (od (ev f) t) (od (od f) t)
        + (tl (n + 1) T K' (sp0 c s f) + tl (n + 1) T K' (sp1 c s f)) := by
  rw [tl, tl, tl, Fock.dG_add_mat, Fock.ip1_add_right, dG_wt h, ← dG_loc, ip1_sp h n f f]
  ring

theorem psd_symmetrize {n : ℕ} {B S : ℕ → ℕ → ℝ} (hB : PSD n B)
    (hS : ∀ i j, 2 * S i j = B i j + B j i) : PSD n S := fun x => by
  have h1 := hB x
  have h2 := (hB x).trans_eq sum_comm
  --> h2 : 0 ≤ ∑ y ∈ range n, ∑ x_1 ∈ range n, x x_1 * B x_1 y * x y
  refine nonneg_of_mul_nonneg_right ((add_nonneg h1 h2).trans_eq ?_) two_pos
  --> ⊢ ∑ i ∈ range n, ∑ j ∈ range n, x i * B i j * x j + ∑ y ∈ range n, ∑ x_1 ∈ range n, x x_1 * B x_1 y * x y = 2 * …
  simp only [mul_sum, ← sum_add_distrib]
  --> ⊢ ∑ x_1 ∈ range n, ∑ x_2 ∈ range n, (x x_1 * B x_1 x_2 * x x_2 + x x_2 * B x_2 x_1 * x x_1) = ∑ x_1 ∈ range n, ∑ i ∈ range n, 2 * (x x_1 * S x_1 i * x i)
  exact sum_congr rfl fun i _ => sum_congr rfl fun j _ => by linear_combination -x i * x j * hS i j

theorem tl_nonneg {n : ℕ} {T B : ℕ → ℕ → ℝ} {K : ℝ} (hT : ∀ i j, T i j = T j i) (B0 : PSD n B)
    (B1 : PSD n fun i j => T i j + B i j) (hK : ∑ i ∈ range n, B i i ≤ K) (f : ℕ → ℝ) :
    0 ≤ tl n T K f := by
  have := dG_lower (n := n) (h := T) (B := fun i j => (B i j + B j i) / 2) (fun i _ j _ => hT i j)
    (fun i _ j _ => by ring) (psd_symmetrize B0 fun i j => by ring)
    (psd_symmetrize B1 fun i j => by rw [hT j i]; ring) f
  --> this : (-∑ i ∈ range n, (B i i + B i i) / 2) * ip1 n f f ≤ ip1 n f (dG n T f)
  simp only [add_self_div_two] at this
  --> this : (-∑ x ∈ range n, B x x) * ip1 n f f ≤ ip1 n f (dG n T f)
  have h := mul_le_mul_of_nonneg_right hK (Fock.ip1_self_nonneg n f)
  --> h : (∑ i ∈ range n, B i i) * ip1 n f f ≤ K * ip1 n f f
  rw [tl]
  --> ⊢ 0 ≤ ip1 n f (dG n T f) + K * ip1 n f f
  linarith

/-- `T` is a nonnegative quadratic form. -/
structure Good (T : (ℕ → ℝ) → ℝ) : Prop where
  nonneg : ∀ f, 0 ≤ T f
  quad : ∀ (χ : ℕ) (f : ℕ → ℕ → ℝ), IsQuad χ fun z => T fun a => ∑ i ∈ range χ, z i * f i a

theorem good_tl {n : ℕ} {T : ℕ → ℕ → ℝ} {K : ℝ} (h : ∀ f, 0 ≤ tl n T K f) : Good (tl n T K) := by
  refine ⟨h, fun χ f => ?_⟩
  --> χ : ℕ;  f : ℕ → ℕ → ℝ  ⊢ IsQuad χ fun z => tl n T K fun a => ∑ i ∈ range χ, z i * f i a
  have L (a : ℕ) : IsLin χ fun z => ∑ i ∈ range χ, z i * f i a := ⟨(f · a), by simp [mul_comm]⟩
  refine .add (.sum fun a _ => (L a).mul (.sum fun i _ => .sum fun j _ => .smul ?_ _))
    (.smul (.sum fun a _ => (L a).mul (L a)) K)
  --> a : ℕ;  x✝² : a < 2 ^ n;  i : ℕ;  x✝¹ : i < n;  j : ℕ;  x✝ : j < n
  --> ⊢ IsLin χ fun z => cre i (ann j fun a => ∑ i ∈ range χ, z i * f i a) a
  exact .ite (fun _ => .smul (.ite (fun _ => .zero) ((L _).smul _)) _) .zero

theorem Good.contract {T : (ℕ → ℝ) → ℝ} (hT : Good T) {χ χ' : ℕ} {v : ℕ → ℕ → ℝ}
    (hv : ∀ y : ℕ → ℝ, ∑ j ∈ range χ', (∑ i ∈ range χ, v j i * y i) ^ 2 ≤ ∑ i ∈ range χ, y i ^ 2)
    (f : ℕ → ℕ → ℝ) :
    ∑ j ∈ range χ', T (fun a => ∑ i ∈ range χ, v j i * f i a) ≤ ∑ i ∈ range χ, T (f i) := by
  obtain ⟨Q, hQ⟩ := hT.quad χ f
  --> Q : ℕ → ℕ → ℝ
  --> hQ : ∀ (z : ℕ → ℝ), (fun z => T fun a => ∑ i ∈ range χ, z i * f i a) z = ∑ i ∈ range χ, ∑ j ∈ range χ, z i * Q i j * z j
  have key (m : ℕ) (u : ℕ → ℕ → ℝ) (Q : ℕ → ℕ → ℝ) :
      ∑ j ∈ range m, ∑ i ∈ range χ, ∑ l ∈ range χ, u j i * Q i l * u j l
        = ∑ i ∈ range χ, ∑ l ∈ range χ, Q i l * ∑ j ∈ range m, u j i * u j l := by
    rw [sum_comm]
    --> ⊢ ∑ y ∈ range χ, ∑ x ∈ range m, ∑ l ∈ range χ, u x y * Q y l * u x l = …
    refine sum_congr rfl fun i _ => sum_comm.trans (sum_congr rfl fun l _ => ?_)
    --> i : ℕ;  x✝¹ : i ∈ range χ;  l : ℕ;  x✝ : l ∈ range χ
    --> ⊢ ∑ x ∈ range m, u x i * Q i l * u x l = Q i l * ∑ j ∈ range m, u j i * u j l
    rw [mul_sum]
    --> ⊢ ∑ x ∈ range m, u x i * Q i l * u x l = ∑ i_1 ∈ range m, Q i l * (u i_1 i * u i_1 l)
    exact sum_congr rfl fun j _ => by ring
  obtain ⟨S, hS⟩ := Fock.exists_factor (n := χ)
    (B := fun i l => (if i = l then 1 else 0) - ∑ j ∈ range χ', v j i * v j l)
    (fun i _ l _ => by simp only [eq_comm, mul_comm]) fun y => by
      --> y : ℕ → ℝ
      refine (sub_nonneg.2 (hv y)).trans_eq ?_
      --> ⊢ ∑ i ∈ range χ, y i ^ 2 - ∑ j ∈ range χ', (∑ i ∈ range χ, v j i * y i) ^ 2 = …
      simp only [mul_sub, sub_mul, sum_sub_distrib, pow_two, sum_mul_sum]
      --> ⊢ ∑ x ∈ range χ, y x * y x - ∑ x ∈ range χ', ∑ i ∈ range χ, ∑ j ∈ range χ, v x i * y i * (v x j * y j) = ∑ x ∈ range χ, ∑ x_1 ∈ range χ, (y x * if x = x_1 then 1 else 0) * y x_1 - ∑ x ∈ range χ, ∑ x_1 ∈ range χ, (y x * ∑ j ∈ range χ', v j x * v j x_1) * y x_1
      congr 1
      --> ⊢ ∑ x ∈ range χ, y x * y x = ∑ x ∈ range χ, ∑ x_1 ∈ range χ, (y x * if x = x_1 then 1 else 0) * y x_1
      · exact sum_congr rfl fun i hi => by simp [mem_range.1 hi]
      --> ⊢ ∑ x ∈ range χ', ∑ i ∈ range χ, ∑ j ∈ range χ, v x i * y i * (v x j * y j) = ∑ x ∈ range χ, ∑ x_1 ∈ range χ, (y x * ∑ j ∈ range χ', v j x * v j x_1) * y x_1
      · convert key χ' v (fun i l => y i * y l) using 3
        --> a✝¹ : x✝¹ ∈ range χ';  a✝ : x✝ ∈ range χ
        --> ⊢ ∑ j ∈ range χ, v x✝¹ x✝ * y x✝ * (v x✝¹ j * y j) = ∑ l ∈ range χ, v x✝¹ x✝ * (y x✝ * y l) * v x✝¹ l
        · exact sum_congr rfl fun _ _ => by ring
        --> a✝¹ : x✝¹ ∈ range χ;  a✝ : x✝ ∈ range χ
        --> ⊢ (y x✝¹ * ∑ j ∈ range χ', v j x✝¹ * v j x✝) * y x✝ = y x✝¹ * y x✝ * ∑ j ∈ range χ', v j x✝¹ * v j x✝
        · ring
  --> S : ℕ → ℕ → ℝ
  --> hS : ∀ i < χ, ∀ j < χ, (if i = j then 1 else 0) - ∑ j_1 ∈ range χ', v j_1 i * v j_1 j = ∑ k ∈ range χ, S k i * S k j
  have h1 : ∑ i ∈ range χ, T (f i) = ∑ i ∈ range χ, Q i i :=
    sum_congr rfl fun i hi => by simpa [mem_range.1 hi] using hQ fun l => if l = i then 1 else 0
  refine (le_add_of_nonneg_right (sum_nonneg (s := range χ) fun j _ =>
    hT.nonneg fun a => ∑ i ∈ range χ, S j i * f i a)).trans_eq ?_
  --> ⊢ (… + ∑ i ∈ range χ, T fun a => ∑ i_1 ∈ range χ, S i i_1 * f i_1 a) = ∑ i ∈ range χ, T (f i)
  simp only [h1, hQ, key]
  --> ⊢ ∑ i ∈ range χ, ∑ l ∈ range χ, Q i l * ∑ j ∈ range χ', v j i * v j l + ∑ i ∈ range χ, ∑ l ∈ range χ, Q i l * ∑ j ∈ range χ, S j i * S j l = ∑ i ∈ range χ, Q i i
  simp only [← sum_add_distrib]
  --> ⊢ ∑ x ∈ range χ, ∑ x_1 ∈ range χ, (Q x x_1 * ∑ j ∈ range χ', v j x * v j x_1 + Q x x_1 * ∑ j ∈ range χ, S j x * S j x_1) = ∑ i ∈ range χ, Q i i
  refine sum_congr rfl fun i hi => ?_
  --> i : ℕ;  hi : i ∈ range χ
  --> ⊢ ∑ x ∈ range χ, (Q i x * ∑ j ∈ range χ', v j i * v j x + Q i x * ∑ j ∈ range χ, S j i * S j x) = Q i i
  rw [sum_congr rfl fun l hl => by rw [← hS i (mem_range.1 hi) l (mem_range.1 hl), ← mul_add]]
  --> ⊢ ∑ l ∈ range χ, Q i l * (∑ j ∈ range χ', v j i * v j l + ((if i = l then 1 else 0) - ∑ j ∈ range χ', v j i * v j l)) = Q i i
  simp [mem_range.1 hi]

end

end AIM.NRG

end

section -- AIM.NRG.Step


/-! The invariant of the sweep, and the chain theorem. `Φ i a b` is the amplitude of block state `i`, with
mask `a` for the spin that is treated next and `b` for the other. Bit 0 of each mask is the orbital `g`. -/

namespace AIM.NRG

open Finset

noncomputable section

abbrev Form := (ℕ → ℝ) → ℝ

abbrev Map := (ℕ → ℝ) → ℕ → ℝ

def slice (Φ : ℕ → ℕ → ℕ → ℝ) (ta tb : ℕ) : ℕ → ℝ := fun p =>
  Φ (p / 4) (2 * ta + p % 2) (2 * tb + p / 2 % 2)

def F (χ : ℕ) (m : Form) (Tl : ℕ → Form) (na nb : ℕ) (Φ : ℕ → ℕ → ℕ → ℝ) : ℝ :=
  ∑ ta ∈ range (2 ^ na), ∑ tb ∈ range (2 ^ nb), m (slice Φ ta tb)
    + ∑ b ∈ range (2 ^ (nb + 1)), ∑ i ∈ range χ, Tl na (Φ i · b)
    + ∑ a ∈ range (2 ^ (na + 1)), ∑ i ∈ range χ, Tl nb (Φ i a)

def Pos (χ : ℕ) (m : Form) (Tl : ℕ → Form) (na nb : ℕ) : Prop := ∀ Φ, 0 ≤ F χ m Tl na nb Φ

/-- `V ⊗ 1`. -/
def lift4 (V : Map) : Map := fun x p => V (fun i => x (4 * i + p % 4)) (p / 4)

def Above (χ : ℕ) (m : Form) (χ' : ℕ) (m' : Form) : Prop :=
  ∃ V : Map, (∀ j, IsLin χ (V · j)) ∧ (∀ y, ∑ j ∈ range χ', V y j ^ 2 ≤ ∑ i ∈ range χ, y i ^ 2) ∧
    ∀ x, m' (lift4 V x) ≤ m x

theorem Above.pos {χ χ' na nb : ℕ} {m m' : Form} {Tl : ℕ → Form} (h : Above χ m χ' m')
    (ha : Good (Tl na)) (hb : Good (Tl nb)) (H : Pos χ' m' Tl na nb) : Pos χ m Tl na nb := by
  obtain ⟨V, hV, hc, hm⟩ := h
  --> V : Map;  hV : ∀ (j : ℕ), IsLin χ fun x => V x j
  --> hc : ∀ (y : ℕ → ℝ), ∑ j ∈ range χ', V y j ^ 2 ≤ ∑ i ∈ range χ, y i ^ 2
  --> hm : ∀ (x : ℕ → ℝ), m' (lift4 V x) ≤ m x
  choose v hv using hV
  --> v : ℕ → ℕ → ℝ;  hv : ∀ (j : ℕ) (z : ℕ → ℝ), (fun x => V x j) z = ∑ i ∈ range χ, v j i * z i
  obtain rfl : V = fun z j => ∑ i ∈ range χ, v j i * z i := funext₂ fun z j => hv j z
  refine fun Φ => (H fun j a b => ∑ i ∈ range χ, v j i * Φ i a b).trans ?_
  --> Φ : ℕ → ℕ → ℕ → ℝ
  --> ⊢ (F χ' m' Tl na nb fun j a b => ∑ i ∈ range χ, v j i * Φ i a b) ≤ F χ m Tl na nb Φ
  refine add_le_add_three (sum_le_sum fun ta _ => sum_le_sum fun tb _ => ?_)
    (sum_le_sum fun b _ => ha.contract hc _) (sum_le_sum fun a _ => hb.contract hc _)
  --> ta : ℕ;  x✝¹ : ta ∈ range (2 ^ na);  tb : ℕ;  x✝ : tb ∈ range (2 ^ nb)
  --> ⊢ m' (slice (fun j a b => ∑ i ∈ range χ, v j i * Φ i a b) ta tb) ≤ m (slice Φ ta tb)
  refine (congr_arg m' (funext fun p => sum_congr rfl fun i _ => ?_)).trans_le (hm (slice Φ ta tb))
  --> p i : ℕ;  x✝ : i ∈ range χ
  --> ⊢ v (p / 4) i * Φ i (2 * ta + p % 2) (2 * tb + p / 2 % 2) = v (p / 4) i * (fun i => slice Φ ta tb (4 * i + p % 4)) i
  simp only [slice]
  --> ⊢ … = v (p / 4) i * Φ ((4 * i + p % 4) / 4) (2 * ta + (4 * i + p % 4) % 2) (2 * tb + (4 * i + p % 4) / 2 % 2)
  congr 2 <;> omega

def yv (c s : ℝ) (x : ℕ → ℝ) (b p : ℕ) : ℝ :=
  let o := 8 * (p / 4) + p / 2 % 2
  if b = 0 then if p % 2 = 0 then x o else c * x (o + 4) - s * x (o + 2)
  else if p % 2 = 0 then s * x (o + 4) + c * x (o + 2) else x (o + 6)

def X (c s α β γ κ : ℝ) (χ : ℕ) (m : Form) : Form := fun x =>
  ∑ b ∈ range 2, m (yv c s x b) + ∑ i ∈ range (2 * χ),
    h2 α β γ κ (yv c s x 0 (2 * i)) (yv c s x 0 (2 * i + 1)) (yv c s x 1 (2 * i)) (yv c s x 1 (2 * i + 1))

def fwd (c s : ℝ) (Φ : ℕ → ℕ → ℕ → ℝ) : ℕ → ℕ → ℕ → ℝ := fun j b =>
  if j % 2 = 0 then sp0 c s (Φ (j / 2) · b) else sp1 c s (Φ (j / 2) · b)

variable {c s : ℝ}

theorem fwd_even (Φ : ℕ → ℕ → ℕ → ℝ) (i b : ℕ) : fwd c s Φ (2 * i) b = sp0 c s (Φ i · b) := by
  simp [fwd]

theorem fwd_odd (Φ : ℕ → ℕ → ℕ → ℝ) (i b : ℕ) : fwd c s Φ (2 * i + 1) b = sp1 c s (Φ i · b) := by
  simp [fwd, Nat.mul_add_div]

theorem fwd_surjective (h : c ^ 2 + s ^ 2 = 1) : Function.Surjective (fwd c s) := by
  have (f g : ℕ → ℝ) : ∃ k, sp0 c s k = f ∧ sp1 c s k = g := by
    use mix (mix (ev f) (s • ev g + c • od f)) (mix (c • ev g - s • od f) (od g))
    --> ⊢ sp0 c s (mix (mix (ev f) (s • ev g + c • od f)) (mix (c • ev g - s • od f) (od g))) = f ∧ sp1 c s (mix (mix (ev f) (s • ev g + c • od f)) (mix (c • ev g - s • od f) (od g))) = g
    constructor <;> apply ext_ev_od <;> simp only [sp0, sp1, ev_mix, od_mix] <;> match_scalars <;>
      linarith
  choose k hk using this
  --> k : (ℕ → ℝ) → (ℕ → ℝ) → ℕ → ℝ;  hk : ∀ (f g : ℕ → ℝ), sp0 c s (k f g) = f ∧ sp1 c s (k f g) = g
  refine fun Φ => ⟨fun i a b => k (Φ (2 * i) b) (Φ (2 * i + 1) b) a, funext₂ fun j b => ?_⟩
  --> Φ : ℕ → ℕ → ℕ → ℝ;  j b : ℕ  ⊢ fwd c s (fun i a b => k (Φ (2 * i) b) (Φ (2 * i + 1) b) a) j b = Φ j b
  obtain ⟨i, rfl | rfl⟩ := Nat.even_or_odd' j <;> simp only [fwd_even, fwd_odd, hk]

theorem slice_eq (Φ : ℕ → ℕ → ℕ → ℝ) {ta tb p : ℕ} (i a b : ℕ)
    (h : p / 4 = i ∧ 2 * ta + p % 2 = a ∧ 2 * tb + p / 2 % 2 = b) : slice Φ ta tb p = Φ i a b := by
  simp only [slice, h]

theorem yv_fwd (h : c ^ 2 + s ^ 2 = 1) (Φ : ℕ → ℕ → ℕ → ℝ) (t tb : ℕ) :
    yv c s (slice (fwd c s Φ) tb t) 0 = slice Φ (2 * t) tb ∧
      yv c s (slice (fwd c s Φ) tb t) 1 = slice Φ (2 * t + 1) tb := by
  rw [funext_iff, funext_iff, ← forall_and]
  --> ⊢ ∀ (x : ℕ), yv c s (slice (fwd c s Φ) tb t) 0 x = slice Φ (2 * t) tb x ∧ yv c s (slice (fwd c s Φ) tb t) 1 x = slice Φ (2 * t + 1) tb x
  intro p
  --> p : ℕ
  --> ⊢ yv c s (slice (fwd c s Φ) tb t) 0 p = slice Φ (2 * t) tb p ∧ yv c s (slice (fwd c s Φ) tb t) 1 p = slice Φ (2 * t + 1) tb p
  simp only [yv]
  rw [slice_eq (p := _ + 4) _ (2 * (p / 4) + 1) (2 * tb + p / 2 % 2) (2 * t) (by omega),
    slice_eq (p := _ + 2) _ (2 * (p / 4)) (2 * tb + p / 2 % 2) (2 * t + 1) (by omega),
    slice_eq (p := _ + 6) _ (2 * (p / 4) + 1) (2 * tb + p / 2 % 2) (2 * t + 1) (by omega),
    slice_eq (fwd c s Φ) (2 * (p / 4)) (2 * tb + p / 2 % 2) (2 * t) (by omega)]
  simp only [fwd_even, fwd_odd, sp0, sp1, mix_even, mix_odd, slice]
  rcases Nat.mod_two_eq_zero_or_one p with e | e <;> simp [e, ev, od] <;> grind

theorem Good.rot {T : Form} (hT : Good T) (h : c ^ 2 + s ^ 2 = 1) (f g : ℕ → ℝ) :
    T (fun b => -s * f b + c * g b) + T (fun b => c * f b + s * g b) = T f + T g := by
  obtain ⟨Q, hQ⟩ := hT.quad 2 fun i => if i = 0 then f else g
  --> Q : ℕ → ℕ → ℝ
  --> hQ : ∀ (z : ℕ → ℝ), (fun z => T fun a => ∑ i ∈ range 2, z i * (if i = 0 then f else g) a) z = ∑ i ∈ range 2, ∑ j ∈ range 2, z i * Q i j * z j
  have e (x y : ℝ) := hQ fun i => if i = 0 then x else y
  --> e : ∀ (x y : ℝ), ((fun z => T fun a => ∑ i ∈ range 2, z i * (if i = 0 then f else g) a) fun i => if i = 0 then x else y) = ∑ i ∈ range 2, ∑ j ∈ range 2, (if i = 0 then x else y) * Q i j * if j = 0 then x else y
  simp only [sum_range_succ, sum_range_zero, zero_add, if_true, one_ne_zero, if_false] at e
  --> e : ∀ (x y : ℝ), (T fun a => x * f a + y * g a) = x * Q 0 0 * x + x * Q 0 1 * y + (y * Q 1 0 * x + y * Q 1 1 * y)
  have e1 := e 1 0
  --> e1 : (T fun a => 1 * f a + 0 * g a) = 1 * Q 0 0 * 1 + 1 * Q 0 1 * 0 + (0 * Q 1 0 * 1 + 0 * Q 1 1 * 0)
  have e2 := e 0 1
  --> e2 : (T fun a => 0 * f a + 1 * g a) = 0 * Q 0 0 * 0 + 0 * Q 0 1 * 1 + (1 * Q 1 0 * 0 + 1 * Q 1 1 * 1)
  simp only [one_mul, zero_mul, add_zero, zero_add] at e1 e2
  --> e1 : (T fun a => f a) = Q 0 0 * 1 + Q 0 1 * 0;  e2 : (T fun a => g a) = Q 1 0 * 0 + Q 1 1 * 1
  linear_combination e (-s) c + e c s - e1 - e2 + (Q 0 0 + Q 1 1) * h

theorem F_fwd (h : c ^ 2 + s ^ 2 = 1) {α β γ κ : ℝ} {Tl : ℕ → Form} {na nb : ℕ} (hb : Good (Tl nb))
    (ha : ∀ f, Tl (na + 1) f
      = ∑ t ∈ range (2 ^ na), h2 α β γ κ (ev (ev f) t) (ev (od f) t) (od (ev f) t) (od (od f) t)
        + (Tl na (sp0 c s f) + Tl na (sp1 c s f))) (χ : ℕ) (m : Form) (Φ : ℕ → ℕ → ℕ → ℝ) :
    F χ m Tl (na + 1) nb Φ = F (2 * χ) (X c s α β γ κ χ m) Tl nb na (fwd c s Φ) := by
  have e {a b c d a' b' c' d' : ℝ} (_ : a = a') (_ : b = b') (_ : c = c') (_ : d = d') :
    a + (b + c) + d = a' + b' + d' + c' := by linarith
  simp only [F, X, ha, sum_add_distrib]
  refine e (sum_comm.trans (sum_congr rfl fun tb _ => ?_)) ?_ ?_ ?_
  --> tb : ℕ;  x✝ : tb ∈ range (2 ^ nb)
  --> ⊢ ∑ x ∈ range (2 ^ (na + 1)), m (slice Φ x tb) = ∑ x ∈ range (2 ^ na), ∑ b ∈ range 2, m (yv c s (slice (fwd c s Φ) tb x) b)
  · simp only [sum_pow_succ, sum_range_succ, sum_range_zero, zero_add, yv_fwd h]
  · simp only [yv_fwd h, sum_pow_succ, sum_two_mul, ← sum_add_distrib]
    refine sum_congr rfl fun tb _ => sum_comm.trans (sum_congr rfl fun t _ => sum_congr rfl fun i _ => ?_)
    --> tb : ℕ;  x✝² : tb ∈ range (2 ^ nb);  t : ℕ;  x✝¹ : t ∈ range (2 ^ na);  i : ℕ;  x✝ : i ∈ range χ
    --> ⊢ (long)
    congr 2 <;> exact (slice_eq _ _ _ _ (by omega)).symm
  --> ⊢ ∑ x ∈ range (2 ^ (nb + 1)), ∑ x_1 ∈ range χ, Tl na (sp0 c s fun x_2 => Φ x_1 x_2 x) + ∑ x ∈ range (2 ^ (nb + 1)), ∑ x_1 ∈ range χ, Tl na (sp1 c s fun x_2 => Φ x_1 x_2 x) = ∑ a ∈ range (2 ^ (nb + 1)), ∑ i ∈ range (2 * χ), Tl na (fwd c s Φ i a)
  · simp only [sum_two_mul, fwd_even, fwd_odd, sum_add_distrib]
  --> ⊢ ∑ a ∈ range (2 ^ (na + 1 + 1)), ∑ i ∈ range χ, Tl nb (Φ i a) = ∑ b ∈ range (2 ^ (na + 1)), ∑ i ∈ range (2 * χ), Tl nb fun x => fwd c s Φ i x b
  · simp only [sum_pow_succ, sum_two_mul, fwd_even, fwd_odd, ← sum_add_distrib, sp0, sp1, mix_even,
      mix_odd, ev, od, Pi.add_apply, Pi.smul_apply, smul_eq_mul]
    refine sum_congr rfl fun t _ => sum_congr rfl fun i _ => ?_
    --> t : ℕ;  x✝¹ : t ∈ range (2 ^ na);  i : ℕ;  x✝ : i ∈ range χ
    --> ⊢ Tl nb (Φ i (2 * (2 * t))) + Tl nb (Φ i (2 * (2 * t) + 1)) + (Tl nb (Φ i (2 * (2 * t + 1))) + Tl nb (Φ i (2 * (2 * t + 1) + 1))) = ((Tl nb fun x => Φ i (2 * (2 * t)) x) + Tl nb fun x => c * Φ i (2 * (2 * t) + 1) x + s * Φ i (2 * (2 * t + 1)) x) + ((Tl nb fun x => -s * Φ i (2 * (2 * t) + 1) x + c * Φ i (2 * (2 * t + 1)) x) + Tl nb fun x => Φ i (2 * (2 * t + 1) + 1) x)
    linarith [hb.rot h (Φ i (2 * (2 * t) + 1)) (Φ i (2 * (2 * t + 1)))]

def diag4 (χ : ℕ) (d : ℕ → ℝ) : Form := fun x => ∑ p ∈ range (4 * χ), x p * d p * x p

theorem diag4_eq (χ : ℕ) (d x : ℕ → ℝ) : diag4 χ d x
    = ∑ i ∈ range χ, ∑ g ∈ range 4, x (4 * i + g) * d (4 * i + g) * x (4 * i + g) := by
  unfold diag4
  --> ⊢ ∑ p ∈ range (4 * χ), x p * d p * x p = …
  induction χ with
  --> ⊢ ∑ p ∈ range (4 * 0), x p * d p * x p = ∑ i ∈ range 0, …
  | zero => rfl
  --> n : ℕ
  --> ih : ∑ p ∈ range (4 * n), x p * d p * x p = ∑ i ∈ range n, ∑ g ∈ range 4, x (4 * i + g) * d (4 * i + g) * x (4 * i + g)
  --> ⊢ ∑ p ∈ range (4 * (n + 1)), x p * d p * x p = ∑ i ∈ range (n + 1), …
  | succ n ih => rw [Nat.mul_succ, sum_range_add, ih, sum_range_succ _ n]

/-- `T r` is the tail with `r` steps left. -/
structure Chain where
  N : ℕ
  (c s α β γ K : ℕ → ℝ)
  (e0 eN : ℝ)
  T : ℕ → ℕ → ℕ → ℝ

namespace Chain

variable (C : Chain)

def Tl (r : ℕ) : Form := tl (r + 1) (C.T r) (C.K (C.N - r))

def h (i j : ℕ) : ℝ := C.T C.N i j + if i + j = 0 then C.e0 else 0

def first (E : ℝ) (i : ℕ) : ℝ :=
  C.e0 * ((i % 2 + i / 2 : ℕ) : ℝ) + (if i = 3 then 3 else 0) - E - 2 * C.K 0

def last (i : ℕ) : ℝ := C.eN * ((i % 2 + i / 2 % 2 : ℕ) : ℝ) + 2 * C.K C.N

def grow (k : ℕ) : ℕ → Form → Form := X (C.c k) (C.s k) (C.α k) (C.β k) (C.γ k) (C.K k - C.K (k + 1))

structure OK : Prop where
  cs : ∀ k, C.c k ^ 2 + C.s k ^ 2 = 1
  rec_T : ∀ r i j, C.T r i j = if r = 0 then C.eN else
    loc (C.α (C.N - r)) (C.β (C.N - r)) (C.γ (C.N - r)) i j
      + wt (C.c (C.N - r)) (C.s (C.N - r)) i * wt (C.c (C.N - r)) (C.s (C.N - r)) j
        * C.T (r - 1) (i - 1) (j - 1)
  pos : ∀ r, r < C.N + 1 → ∃ B : ℕ → ℕ → ℝ, PSD (r + 1) B ∧ PSD (r + 1) (fun i j => C.T r i j + B i j) ∧
    ∑ i ∈ range (r + 1), B i i ≤ C.K (C.N - r)

/-- The invariant before half step `k`. -/
def Inv (k χ : ℕ) (m : Form) : Prop := Pos χ m C.Tl (C.N - k / 2) (C.N - (k + 1) / 2)

variable {C} (ok : C.OK)
include ok

theorem OK.T_symm (r i j : ℕ) : C.T r i j = C.T r j i := by
  induction r generalizing i j with
  --> ⊢ C.T 0 i j = C.T 0 j i
  | zero => rw [ok.rec_T, if_pos rfl, ok.rec_T, if_pos rfl]
  | succ r ih =>
    --> ih : ∀ (i j : ℕ), C.T r i j = C.T r j i  ⊢ C.T (r + 1) i j = C.T (r + 1) j i
    rw [ok.rec_T (r + 1), ok.rec_T (r + 1), Nat.add_sub_cancel, ih, mul_comm (wt _ _ i)]
    simp only [loc, or_comm, add_comm i]

theorem OK.h_symm (i j : ℕ) : C.h i j = C.h j i := by rw [h, h, ok.T_symm, add_comm i]

theorem OK.good (k : ℕ) : Good (C.Tl (C.N - k)) := by
  obtain ⟨B, B0, B1, hK⟩ := ok.pos (C.N - k) (by omega)
  --> B : ℕ → ℕ → ℝ;  B0 : PSD (C.N - k + 1) B;  B1 : PSD (C.N - k + 1) fun i j => C.T (C.N - k) i j + B i j
  --> hK : ∑ i ∈ range (C.N - k + 1), B i i ≤ C.K (C.N - (C.N - k))
  exact good_tl (tl_nonneg (ok.T_symm _) B0 B1 hK)

theorem OK.mono {k χ χ' : ℕ} {m m' : Form} (h : Above χ m χ' m') : C.Inv k χ' m' → C.Inv k χ m :=
  h.pos (ok.good _) (ok.good _)

omit ok in
theorem Inv.of_le {k χ : ℕ} {m m' : Form} (H : C.Inv k χ m') (h : ∀ x, m' x ≤ m x) : C.Inv k χ m :=
  fun Φ => (H Φ).trans (add_le_add_three (sum_le_sum fun _ _ => sum_le_sum fun _ _ => h _) le_rfl le_rfl)

theorem OK.step {k : ℕ} (hk : k < 2 * C.N) (χ : ℕ) (m : Form) :
    C.Inv k χ m ↔ C.Inv (k + 1) (2 * χ) (C.grow (k / 2) χ m) := by
  obtain ⟨r, h1, h2, h3, h4⟩ : ∃ r, C.N - (k + 1 + 1) / 2 = r ∧ C.N - k / 2 = r + 1 ∧
    C.N - (r + 1) = k / 2 ∧ C.N - r = k / 2 + 1 := ⟨_, rfl, by omega⟩
  rw [Inv, Inv, h1, h2, Iff.comm, Pos, (fwd_surjective (ok.cs (k / 2))).forall]
  --> ⊢ (∀ (x : ℕ → ℕ → ℕ → ℝ), 0 ≤ F (2 * χ) (C.grow (k / 2) χ m) C.Tl (C.N - (k + 1) / 2) r (fwd (C.c (k / 2)) (C.s (k / 2)) x)) ↔ Pos χ m C.Tl (r + 1) (C.N - (k + 1) / 2)
  refine forall_congr' fun Φ => ?_
  --> Φ : ℕ → ℕ → ℕ → ℝ
  --> ⊢ 0 ≤ F (2 * χ) (C.grow (k / 2) χ m) C.Tl (C.N - (k + 1) / 2) r (fwd (C.c (k / 2)) (C.s (k / 2)) Φ) ↔ 0 ≤ F χ m C.Tl (r + 1) (C.N - (k + 1) / 2) Φ
  rw [F_fwd (ok.cs (k / 2)) (ok.good _) fun f => ?_, grow]
  --> f : ℕ → ℝ
  --> ⊢ C.Tl (r + 1) f = ∑ t ∈ range (2 ^ r), NRG.h2 (C.α (k / 2)) (C.β (k / 2)) (C.γ (k / 2)) (C.K (k / 2) - C.K (k / 2 + 1)) (ev (ev f) t) (ev (od f) t) (od (ev f) t) (od (od f) t) + (C.Tl r (sp0 (C.c (k / 2)) (C.s (k / 2)) f) + C.Tl r (sp1 (C.c (k / 2)) (C.s (k / 2)) f))
  rw [Tl, Tl, funext₂ (ok.rec_T (r + 1)), h3, h4]
  --> ⊢ tl (r + 1 + 1) (fun a b => if r + 1 = 0 then C.eN else loc (C.α (k / 2)) (C.β (k / 2)) (C.γ (k / 2)) a b + wt (C.c (k / 2)) (C.s (k / 2)) a * wt (C.c (k / 2)) (C.s (k / 2)) b * C.T (r + 1 - 1) (a - 1) (b - 1)) (C.K (k / 2)) f = … + (tl (r + 1) (C.T r) (C.K (k / 2 + 1)) (sp0 (C.c (k / 2)) (C.s (k / 2)) f) + tl (r + 1) (C.T r) (C.K (k / 2 + 1)) (sp1 (C.c (k / 2)) (C.s (k / 2)) f))
  exact tl_step (ok.cs _) ..

theorem OK.finish (χ : ℕ) (m : Form) (Φ : ℕ → ℕ → ℕ → ℝ) :
    F χ m C.Tl (C.N - 2 * C.N / 2) (C.N - (2 * C.N + 1) / 2) Φ
      = m (slice Φ 0 0) + diag4 χ C.last (slice Φ 0 0) := by
  have e (f : ℕ → ℝ) : C.Tl 0 f = C.eN * f 1 ^ 2 + C.K C.N * (f 0 ^ 2 + f 1 ^ 2) := by
    simp [Tl, tl, ip1, dG, sum_range_succ, Fock.cre_ann_self, (ok.rec_T 0 0 0).trans (if_pos rfl)]
    --> ⊢ f 1 * (C.eN * f 1) + C.K C.N * (f 0 * f 0 + f 1 * f 1) = C.eN * f 1 ^ 2 + C.K C.N * (f 0 ^ 2 + f 1 ^ 2)
    ring
  rw [show C.N - 2 * C.N / 2 = 0 by omega, show C.N - (2 * C.N + 1) / 2 = 0 by omega]
  --> ⊢ F χ m C.Tl 0 0 Φ = m (slice Φ 0 0) + diag4 χ C.last (slice Φ 0 0)
  simp only [F, diag4_eq, pow_zero, sum_range_one, add_assoc, sum_pow_succ, ← sum_add_distrib]
  --> ⊢ m (slice Φ 0 0) + ∑ x ∈ range χ, ((C.Tl 0 fun x_1 => Φ x x_1 (2 * 0)) + ((C.Tl 0 fun x_1 => Φ x x_1 (2 * 0 + 1)) + (C.Tl 0 (Φ x (2 * 0)) + C.Tl 0 (Φ x (2 * 0 + 1))))) = m (slice Φ 0 0) + ∑ i ∈ range χ, ∑ g ∈ range 4, slice Φ 0 0 (4 * i + g) * C.last (4 * i + g) * slice Φ 0 0 (4 * i + g)
  refine congr_arg _ (sum_congr rfl fun i _ => ?_)
  --> i : ℕ;  x✝ : i ∈ range χ
  --> ⊢ (C.Tl 0 fun x => Φ i x (2 * 0)) + ((C.Tl 0 fun x => Φ i x (2 * 0 + 1)) + (C.Tl 0 (Φ i (2 * 0)) + C.Tl 0 (Φ i (2 * 0 + 1)))) = …
  have (g : ℕ) : (4 * i + g) / 4 = i + g / 4 ∧ (4 * i + g) % 2 = g % 2 ∧
    (4 * i + g) / 2 % 2 = g / 2 % 2 := by omega
  simp only [slice, last, this]
  --> ⊢ … = ∑ x ∈ range 4, Φ (i + x / 4) (2 * 0 + x % 2) (2 * 0 + x / 2 % 2) * (C.eN * ↑(x % 2 + x / 2 % 2) + 2 * C.K C.N) * Φ (i + x / 4) (2 * 0 + x % 2) (2 * 0 + x / 2 % 2)
  simp [e, sum_range_succ]
  ring

theorem OK.inv_last (χ : ℕ) (m : Form) : C.Inv (2 * C.N) χ m ↔ ∀ x, 0 ≤ m x + diag4 χ C.last x := by
  simp only [Inv, Pos, ok.finish]
  --> ⊢ (∀ (Φ : ℕ → ℕ → ℕ → ℝ), 0 ≤ m (slice Φ 0 0) + diag4 χ C.last (slice Φ 0 0)) ↔ …
  refine ⟨fun H x => ?_, fun H _ => H _⟩
  --> H : ∀ (Φ : ℕ → ℕ → ℕ → ℝ), 0 ≤ m (slice Φ 0 0) + diag4 χ C.last (slice Φ 0 0);  x : ℕ → ℝ
  have : slice (fun i a b => x (4 * i + 2 * b + a)) 0 0 = x := funext fun p => congr_arg x (by omega)
  exact this ▸ H _

omit ok in
theorem start (E : ℝ) (Φ : ℕ → ℕ → ℕ → ℝ) : F 1 (diag4 1 (C.first E)) C.Tl C.N C.N Φ
    = ip (C.N + 1) (Φ 0) (Ham (C.N + 1) C.h (Φ 0)) - E * ip (C.N + 1) (Φ 0) (Φ 0) := by
  have e (f : ℕ → ℝ) (a : ℕ) :
      dG (C.N + 1) C.h f a = dG (C.N + 1) (C.T C.N) f a + if a % 2 = 1 then C.e0 * f a else 0 := by
    refine (congr_fun (Fock.dG_add_mat ..) a).trans ((add_right_inj (dG _ _ f a)).2 ?_)
    --> ⊢ dG (C.N + 1) (fun i j => if i + j = 0 then C.e0 else 0) f a = if a % 2 = 1 then C.e0 * f a else 0
    simp [dG, ite_and, Fock.cre_ann_self]
  simp only [F, sum_range_one, Tl, tl, ip, ip1, Ham, e, mul_sum, ← sum_add_distrib, Nat.sub_self]
  rw [sum_comm (s := range (2 ^ (C.N + 1)))]
  simp only [sum_pow_succ, ← sum_add_distrib, ← sum_sub_distrib]
  refine sum_congr rfl fun ta _ => sum_congr rfl fun tb _ => ?_
  --> ta : ℕ;  x✝¹ : ta ∈ range (2 ^ C.N);  tb : ℕ;  x✝ : tb ∈ range (2 ^ C.N)  ⊢ (long)
  simp [diag4, sum_range_succ, slice, first]
  ring

omit ok in
theorem inv_first (E : ℝ) : C.Inv 0 1 (diag4 1 (C.first E)) ↔ E ≤ E0 (C.N + 1) C.h := by
  change (∀ Φ, 0 ≤ F 1 _ C.Tl C.N C.N Φ) ↔ _
  --> ⊢ (∀ (Φ : ℕ → ℕ → ℕ → ℝ), 0 ≤ F 1 (diag4 1 (C.first E)) C.Tl C.N C.N Φ) ↔ E ≤ E0 (C.N + 1) C.h
  simp only [start, sub_nonneg]
  --> ⊢ (∀ (Φ : ℕ → ℕ → ℕ → ℝ), E * ip (C.N + 1) (Φ 0) (Φ 0) ≤ ip (C.N + 1) (Φ 0) (Ham (C.N + 1) C.h (Φ 0))) ↔ E ≤ E0 (C.N + 1) C.h
  exact ⟨fun H => le_E0 fun Ψ => H fun _ => Ψ,
    fun H Φ => (mul_le_mul_of_nonneg_right H (Fock.ip_self_nonneg _ _)).trans (E0_mul_le ..)⟩

theorem OK.lower {E : ℝ} (χ : ℕ → ℕ) (m : ℕ → Form) (h0 : χ 0 = 1)
    (hfirst : ∀ x, m 0 x ≤ diag4 1 (C.first E) x)
    (hstep : ∀ k, k < 2 * C.N → Above (2 * χ k) (C.grow (k / 2) (χ k) (m k)) (χ (k + 1)) (m (k + 1)))
    (hlast : ∀ x, 0 ≤ m (2 * C.N) x + diag4 (χ (2 * C.N)) C.last x) : E ≤ E0 (C.N + 1) C.h := by
  have (k : ℕ) (hk : k ≤ 2 * C.N) : C.Inv k (χ k) (m k) → E ≤ E0 (C.N + 1) C.h := by
    induction k with
    --> hk : 0 ≤ 2 * C.N  ⊢ C.Inv 0 (χ 0) (m 0) → E ≤ E0 (C.N + 1) C.h
    | zero => exact fun H => (inv_first E).1 (h0 ▸ H.of_le hfirst :)
    --> ih : k ≤ 2 * C.N → C.Inv k (χ k) (m k) → E ≤ E0 (C.N + 1) C.h;  hk : k + 1 ≤ 2 * C.N
    --> ⊢ C.Inv (k + 1) (χ (k + 1)) (m (k + 1)) → E ≤ E0 (C.N + 1) C.h
    | succ k ih => exact fun H => ih (by omega) ((ok.step hk _ _).2 (ok.mono (hstep k hk) H))
  exact this _ le_rfl ((ok.inv_last _ _).2 hlast)

theorem OK.upper {E : ℝ} (χ : ℕ → ℕ) (m : ℕ → Form) (h0 : χ 0 = 1)
    (hfirst : ∀ x, diag4 1 (C.first E) x ≤ m 0 x)
    (hstep : ∀ k, k < 2 * C.N → Above (χ (k + 1)) (m (k + 1)) (2 * χ k) (C.grow (k / 2) (χ k) (m k)))
    (φ : ℕ → ℝ) (hlast : m (2 * C.N) φ + diag4 (χ (2 * C.N)) C.last φ < 0) : E0 (C.N + 1) C.h ≤ E := by
  refine le_of_not_ge fun H => ?_
  --> H : E ≤ E0 (C.N + 1) C.h  ⊢ False
  have (k : ℕ) (hk : k ≤ 2 * C.N) : C.Inv k (χ k) (m k) := by
    induction k with
    --> hk : 0 ≤ 2 * C.N  ⊢ C.Inv 0 (χ 0) (m 0)
    | zero => exact h0.symm ▸ ((inv_first E).2 H).of_le hfirst
    --> ih : k ≤ 2 * C.N → C.Inv k (χ k) (m k);  hk : k + 1 ≤ 2 * C.N
    --> ⊢ C.Inv (k + 1) (χ (k + 1)) (m (k + 1))
    | succ k ih => exact ok.mono (hstep k hk) ((ok.step hk _ _).1 (ih (by omega)))
  exact hlast.not_ge ((ok.inv_last _ _).1 (this _ le_rfl) φ)

end Chain

end

end AIM.NRG

end

section -- AIM.Prob



/-! A quadratic form that is small at a few Gaussian vectors is small everywhere. -/

namespace AIM.Prob

open MeasureTheory ProbabilityTheory Real

/-- The Box-Muller transform. -/
noncomputable def gauss (d : Chance.Draw) (i : ℕ) : ℝ :=
  Real.sqrt (-2 * Real.log (Chance.uniform d (2 * i))) * Real.cos (2 * Real.pi * Chance.uniform d (2 * i + 1))

theorem lintegral_radius (f : ℝ → ENNReal) : ∫⁻ u in Set.Icc 0 1, f √(-2 * log u)
    = ∫⁻ r in Set.Ioi 0, ENNReal.ofReal (r * exp (-r ^ 2 / 2)) * f r := …  -- left out, as it's proved elsewhere

theorem lintegral_angle (f : ℝ → ENNReal) : ∫⁻ w in Set.Icc 0 1, f (cos (2 * π * w))
    = ∫⁻ θ in Set.Ioo (-π) π, ENNReal.ofReal (2 * π)⁻¹ * f (-cos θ) := by
  have image : (fun θ => (2 * π)⁻¹ * θ + 2⁻¹) '' Set.Ioo (-π) π = Set.Ioo 0 1 := by
    rw [Set.image_affine_Ioo (by positivity)]
    --> ⊢ Set.Ioo ((2 * π)⁻¹ * -π + 2⁻¹) ((2 * π)⁻¹ * π + 2⁻¹) = Set.Ioo 0 1
    congr 1 <;> field_simp <;> ring
  rw [← restrict_Ioo_eq_restrict_Icc, ← image, lintegral_image_eq_lintegral_deriv_mul_of_monotoneOn
    (f' := fun _ => (2 * π)⁻¹) measurableSet_Ioo]
  --> ⊢ ∫⁻ (x : ℝ) in Set.Ioo (-π) π, ENNReal.ofReal (2 * π)⁻¹ * f (cos (2 * π * ((2 * π)⁻¹ * x + 2⁻¹))) = …
  · refine lintegral_congr fun θ => ?_
    --> θ : ℝ
    --> ⊢ ENNReal.ofReal (2 * π)⁻¹ * f (cos (2 * π * ((2 * π)⁻¹ * θ + 2⁻¹))) = ENNReal.ofReal (2 * π)⁻¹ * f (-cos θ)
    rw [← cos_add_pi]
    --> ⊢ … = ENNReal.ofReal (2 * π)⁻¹ * f (cos (θ + π))
    congr 3
    --> ⊢ 2 * π * ((2 * π)⁻¹ * θ + 2⁻¹) = θ + π
    field_simp
  --> ⊢ ∀ x ∈ Set.Ioo (-π) π, HasDerivWithinAt (fun θ => (2 * π)⁻¹ * θ + 2⁻¹) (2 * π)⁻¹ (Set.Ioo (-π) π) x
  · exact fun θ _ => ((hasDerivAt_const_mul _).add_const _).hasDerivWithinAt
  --> ⊢ MonotoneOn (fun θ => (2 * π)⁻¹ * θ + 2⁻¹) (Set.Ioo (-π) π)
  · intro a _ b _ h
    --> a : ℝ;  x✝¹ : a ∈ Set.Ioo (-π) π;  b : ℝ;  x✝ : b ∈ Set.Ioo (-π) π;  h : a ≤ b
    --> ⊢ (fun θ => (2 * π)⁻¹ * θ + 2⁻¹) a ≤ (fun θ => (2 * π)⁻¹ * θ + 2⁻¹) b
    dsimp only
    --> ⊢ (2 * π)⁻¹ * a + 2⁻¹ ≤ (2 * π)⁻¹ * b + 2⁻¹
    gcongr

theorem lintegral_reflect {f : ℝ → ENNReal} (hf : Measurable f) : ∫⁻ x, f (-x) = ∫⁻ x, f x := by
  have h := lintegral_map (μ := volume) hf (measurable_const_mul (-1))
  --> h : ∫⁻ (a : ℝ), f a ∂Measure.map (fun x => -1 * x) ℙ = ∫⁻ (a : ℝ), f (-1 * a)
  rw [Real.map_volume_mul_left (by norm_num)] at h
  --> h : ∫⁻ (a : ℝ), f a ∂ENNReal.ofReal |(-1)⁻¹| • ℙ = ∫⁻ (a : ℝ), f (-1 * a)
  simpa using h.symm

theorem lintegral_boxMuller {f : ℝ → ENNReal} (hf : Measurable f) :
    ∫⁻ u in Set.Icc 0 1, ∫⁻ w in Set.Icc 0 1, f (√(-2 * log u) * cos (2 * π * w))
      = ∫⁻ x, f x ∂gaussianReal 0 1 := by
  have pdf := measurable_gaussianPDF 0 1
  --> pdf : Measurable (gaussianPDF 0 1)
  have plane : ∫⁻ p : ℝ × ℝ, gaussianPDF 0 1 p.1 * f (-p.1) * gaussianPDF 0 1 p.2
      = ∫⁻ x, f x ∂gaussianReal 0 1 := by
    rw [Measure.volume_eq_prod, lintegral_prod_mul (f := fun x => gaussianPDF 0 1 x * f (-x))
      (by fun_prop) (by fun_prop), lintegral_gaussianPDF_eq_one 0 one_ne_zero, mul_one,
      gaussianReal_of_var_ne_zero _ one_ne_zero, lintegral_withDensity_eq_lintegral_mul _ pdf hf,
      ← lintegral_reflect (by fun_prop)]
    --> ⊢ ∫⁻ (x : ℝ), gaussianPDF 0 1 (-x) * f (- -x) = ∫⁻ (a : ℝ), (gaussianPDF 0 1 * f) a ∂ℙ
    simp [gaussianPDF, gaussianPDFReal]
  rw [lintegral_radius fun r => ∫⁻ w in Set.Icc 0 1, f (r * cos (2 * π * w)), ← plane,
    ← _root_.lintegral_comp_polarCoord_symm, polarCoord_target, Measure.volume_eq_prod]
  --> ⊢ ∫⁻ (r : ℝ) in Set.Ioi 0, ENNReal.ofReal (r * rexp (-r ^ 2 / 2)) * ∫⁻ (w : ℝ) in Set.Icc 0 1, f (r * cos (2 * π * w)) = ∫⁻ (p : ℝ × ℝ) in Set.Ioi 0 ×ˢ Set.Ioo (-π) π, ENNReal.ofReal p.1 • (gaussianPDF 0 1 (↑polarCoord.symm p).1 * f (-(↑polarCoord.symm p).1) * gaussianPDF 0 1 (↑polarCoord.symm p).2) ∂ℙ.prod ℙ
  simp only [polarCoord_symm_apply, smul_eq_mul]
  --> ⊢ … = ∫⁻ (p : ℝ × ℝ) in Set.Ioi 0 ×ˢ Set.Ioo (-π) π, ENNReal.ofReal p.1 * (gaussianPDF 0 1 (p.1 * cos p.2) * f (-(p.1 * cos p.2)) * gaussianPDF 0 1 (p.1 * sin p.2)) ∂ℙ.prod ℙ
  rw [setLIntegral_prod _ (by fun_prop)]
  --> ⊢ … = ∫⁻ (x : ℝ) in Set.Ioi 0, ∫⁻ (y : ℝ) in Set.Ioo (-π) π, ENNReal.ofReal (x, y).1 * (gaussianPDF 0 1 ((x, y).1 * cos (x, y).2) * f (-((x, y).1 * cos (x, y).2)) * gaussianPDF 0 1 ((x, y).1 * sin (x, y).2))
  refine setLIntegral_congr_fun measurableSet_Ioi fun r (hr : 0 < r) => ?_
  --> r : ℝ;  hr : 0 < r
  --> ⊢ … = ∫⁻ (y : ℝ) in Set.Ioo (-π) π, ENNReal.ofReal (r, y).1 * (gaussianPDF 0 1 ((r, y).1 * cos (r, y).2) * f (-((r, y).1 * cos (r, y).2)) * gaussianPDF 0 1 ((r, y).1 * sin (r, y).2))
  rw [lintegral_angle fun c => f (r * c), ← lintegral_const_mul' _ _ ENNReal.ofReal_ne_top]
  --> ⊢ ∫⁻ (a : ℝ) in Set.Ioo (-π) π, … * (ENNReal.ofReal (2 * π)⁻¹ * f (r * -cos a)) = …
  refine lintegral_congr fun θ => ?_
  --> θ : ℝ
  --> ⊢ … * (ENNReal.ofReal (2 * π)⁻¹ * f (r * -cos θ)) = ENNReal.ofReal (r, θ).1 * (gaussianPDF 0 1 ((r, θ).1 * cos (r, θ).2) * f (-((r, θ).1 * cos (r, θ).2)) * gaussianPDF 0 1 ((r, θ).1 * sin (r, θ).2))
  simp only [mul_right_comm _ (f _), ← mul_assoc, mul_neg]
  --> ⊢ … * ENNReal.ofReal (2 * π)⁻¹ * f (-(r * cos θ)) = ENNReal.ofReal r * gaussianPDF 0 1 (r * cos θ) * gaussianPDF 0 1 (r * sin θ) * f (-(r * cos θ))
  congr 1
  --> ⊢ ENNReal.ofReal (r * rexp (-r ^ 2 / 2)) * ENNReal.ofReal (2 * π)⁻¹ = ENNReal.ofReal r * gaussianPDF 0 1 (r * cos θ) * gaussianPDF 0 1 (r * sin θ)
  simp only [gaussianPDF, gaussianPDFReal, NNReal.coe_one, mul_one, sub_zero]
  --> ⊢ … = ENNReal.ofReal r * ENNReal.ofReal ((√(2 * π))⁻¹ * rexp (-(r * cos θ) ^ 2 / 2)) * ENNReal.ofReal ((√(2 * π))⁻¹ * rexp (-(r * sin θ) ^ 2 / 2))
  rw [← ENNReal.ofReal_mul (by positivity), ← ENNReal.ofReal_mul hr.le,
    ← ENNReal.ofReal_mul (by positivity),
    show -r ^ 2 / 2 = -(r * cos θ) ^ 2 / 2 + -(r * sin θ) ^ 2 / 2 by
      linear_combination r ^ 2 / 2 * sin_sq_add_cos_sq θ, exp_add]
  --> ⊢ ENNReal.ofReal (r * (rexp (-(r * cos θ) ^ 2 / 2) * rexp (-(r * sin θ) ^ 2 / 2)) * (2 * π)⁻¹) = ENNReal.ofReal (r * … * …)
  nth_rw 1 [← mul_self_sqrt two_pi_pos.le]
  --> ⊢ ENNReal.ofReal (… * (√(2 * π) * √(2 * π))⁻¹) = …
  congr 1
  --> ⊢ … * (√(2 * π) * √(2 * π))⁻¹ = … * …
  ring

theorem measurable_gauss (i : ℕ) : Measurable (gauss · i) := by
  unfold gauss
  --> ⊢ Measurable fun x => √(-2 * log (Chance.uniform x (2 * i))) * cos (2 * π * Chance.uniform x (2 * i + 1))
  fun_prop

theorem law_gauss (i : ℕ) : Chance.law.map (gauss · i) = gaussianReal 0 1 := by
  have h := (indepFun_iff_map_prod_eq_prod_map_map (by fun_prop) (by fun_prop)).1
    (Chance.indep_uniform.indepFun (by omega : 2 * i ≠ 2 * i + 1))
  --> h : Measure.map (fun ω => (Chance.uniform ω (2 * i), Chance.uniform ω (2 * i + 1))) Chance.law = (Measure.map (fun d => Chance.uniform d (2 * i)) Chance.law).prod (Measure.map (fun d => Chance.uniform d (2 * i + 1)) Chance.law)
  rw [(Chance.law_uniform _).map_eq, (Chance.law_uniform _).map_eq] at h
  --> h : … = (ℙ.restrict (Set.Icc 0 1)).prod (ℙ.restrict (Set.Icc 0 1))
  refine Measure.ext_of_lintegral _ fun f hf => ?_
  --> f : ℝ → ENNReal;  hf : Measurable f
  --> ⊢ ∫⁻ (a : ℝ), f a ∂Measure.map (fun x => gauss x i) Chance.law = ∫⁻ (a : ℝ), f a ∂gaussianReal 0 1
  rw [← lintegral_boxMuller hf, lintegral_map hf (measurable_gauss i),
    lintegral_lintegral (by fun_prop), ← h, lintegral_map (by fun_prop) (by fun_prop)]
  --> ⊢ ∫⁻ (a : Chance.Draw), f (gauss a i) ∂Chance.law = ∫⁻ (a : Chance.Draw), f (√(-2 * log (Chance.uniform a (2 * i), Chance.uniform a (2 * i + 1)).1) * cos (2 * π * (Chance.uniform a (2 * i), Chance.uniform a (2 * i + 1)).2)) ∂Chance.law
  rfl

theorem indep_pairs :
    iIndepFun (fun (i : ℕ) (d : Chance.Draw) (b : Fin 2) => d ([], 2 * i + b)) Chance.law := by
  … (left out)
  --> ⊢ Measure.map (fun ω i b => ω ([], 2 * i + ↑b)) Chance.law = Measure.infinitePi fun i => Measure.map (fun d b => d ([], 2 * i + ↑b)) Chance.law
  have one (i : ℕ) := … (left out)
    (f := fun b : Fin 2 => ([], 2 * i + b)) fun a b h => by simpa [Fin.ext_iff] using h
  have all := … (left out)
    (f := fun k : ℕ × Fin 2 => ([], 2 * k.1 + k.2)) fun a b h => by
      --> a b : ℕ × Fin 2;  h : (fun k => ([], 2 * k.1 + ↑k.2)) a = (fun k => ([], 2 * k.1 + ↑k.2)) b  ⊢ a = b
      simp only [Prod.ext_iff] at h ⊢
      --> h : True ∧ 2 * a.1 + ↑a.2 = 2 * b.1 + ↑b.2  ⊢ a.1 = b.1 ∧ a.2 = b.2
      omega
  simp only [Chance.law, one]
  … (left out)
  rfl

/-- The standard Gaussian measure on `m` coordinates. -/
noncomputable abbrev normal (m : ℕ) : Measure (Fin m → ℝ) := Measure.pi fun _ => gaussianReal 0 1

theorem law_vector (m : ℕ) : MeasurePreserving (fun d (i : Fin m) => gauss d i) Chance.law (normal m) := by
  have h : iIndepFun (fun i d => gauss d i) Chance.law :=
    indep_pairs.comp (fun _ u => √(-2 * log (u 0 : ℝ)) * cos (2 * π * (u 1 : ℝ))) (by fun_prop)
  refine ⟨measurable_pi_lambda _ fun i => measurable_gauss i, ?_⟩
  --> ⊢ Measure.map (fun d i => gauss d ↑i) Chance.law = normal m
  simpa only [law_gauss] using (iIndepFun_iff_map_fun_eq_pi_map
    fun i : Fin m => (measurable_gauss i).aemeasurable).1 (h.precomp Fin.val_injective)

theorem volume_parabola {a δ : ℝ} (ha : 1 ≤ |a|) (hδ : 0 ≤ δ) (b c : ℝ) :
    volume {t | |a * t ^ 2 + b * t + c| ≤ δ} ≤ ENNReal.ofReal (2 * √(2 * δ)) := by
  have a0 : a ≠ 0 := abs_pos.1 (by linarith)
  obtain ⟨s, k, square⟩ : ∃ s k, ∀ t, a * t ^ 2 + b * t + c = a * ((t - s) ^ 2 - k) :=
    ⟨-b / (2 * a), (b / (2 * a)) ^ 2 - c / a, fun t => by field_simp; /-> t : ℝ  ⊢ a * (t * (a * t + b) + c) * 2 ^ 2 = (a * t * 2 - -b) ^ 2 - (b ^ 2 - a * c * 2 ^ 2) -/ ring⟩
  have sub : {t | |a * t ^ 2 + b * t + c| ≤ δ} ⊆ Set.Icc (s + √(k - δ)) (s + √(k - δ) + √(2 * δ))
      ∪ Set.Icc (s - √(k - δ) - √(2 * δ)) (s - √(k - δ)) := by
    intro t (ht : _ ≤ δ)
    --> t : ℝ;  ht : |a * t ^ 2 + b * t + c| ≤ δ
    --> ⊢ t ∈ Set.Icc (s + √(k - δ)) (s + √(k - δ) + √(2 * δ)) ∪ Set.Icc (s - √(k - δ) - √(2 * δ)) (s - √(k - δ))
    rw [square, abs_mul] at ht
    --> ht : |a| * |(t - s) ^ 2 - k| ≤ δ
    obtain ⟨h0, h1⟩ := abs_le.1 ((le_mul_of_one_le_left (abs_nonneg _) ha).trans ht)
    --> h0 : -δ ≤ (t - s) ^ 2 - k;  h1 : (t - s) ^ 2 - k ≤ δ
    have lo : √(k - δ) ≤ |t - s| := sqrt_le_iff.2 ⟨abs_nonneg _, by rw [sq_abs]; /-> ⊢ k - δ ≤ (t - s) ^ 2 -/ linarith⟩
    have hi : |t - s| ≤ √(k - δ) + √(2 * δ) := by
      refine abs_le_of_sq_le_sq ?_ (by positivity)
      --> ⊢ (t - s) ^ 2 ≤ (√(k - δ) + √(2 * δ)) ^ 2
      nlinarith [sq_sqrt' (x := k - δ), le_max_left (k - δ) 0, sq_sqrt (by linarith : 0 ≤ 2 * δ),
        mul_nonneg (sqrt_nonneg (k - δ)) (sqrt_nonneg (2 * δ))]
    rcases abs_choice (t - s) with e | e
    --> e : |t - s| = t - s
    · exact .inl ⟨by linarith, by linarith⟩
    --> e : |t - s| = -(t - s)
    · exact .inr ⟨by linarith, by linarith⟩
  refine (measure_mono sub).trans ((measure_union_le _ _).trans_eq ?_)
  --> ⊢ ℙ (Set.Icc (s + √(k - δ)) (s + √(k - δ) + √(2 * δ))) + ℙ (Set.Icc (s - √(k - δ) - √(2 * δ)) (s - √(k - δ))) = ENNReal.ofReal (2 * √(2 * δ))
  rw [volume_Icc, volume_Icc, add_sub_cancel_left, sub_sub_cancel,
    ← ENNReal.ofReal_add (sqrt_nonneg _) (sqrt_nonneg _), ← two_mul]

theorem gaussian_parabola {a δ : ℝ} (ha : 1 ≤ |a|) (hδ : 0 ≤ δ) (b c : ℝ) :
    gaussianReal 0 1 {t | |a * t ^ 2 + b * t + c| ≤ δ} ≤ ENNReal.ofReal √(4 * δ / 3) := by
  have top (t : ℝ) : gaussianPDF 0 1 t ≤ ENNReal.ofReal (√(2 * π))⁻¹ := by
    simp only [gaussianPDF, gaussianPDFReal, NNReal.coe_one, mul_one, sub_zero]
    --> ⊢ ENNReal.ofReal ((√(2 * π))⁻¹ * rexp (-t ^ 2 / 2)) ≤ ENNReal.ofReal (√(2 * π))⁻¹
    exact ENNReal.ofReal_le_ofReal
      (mul_le_of_le_one_right (by positivity) (exp_le_one_iff.2 (by nlinarith)))
  grw [gaussianReal_apply 0 one_ne_zero, lintegral_mono top, setLIntegral_const, volume_parabola ha hδ]
  --> ⊢ ENNReal.ofReal (√(2 * π))⁻¹ * ENNReal.ofReal (2 * √(2 * δ)) ≤ ENNReal.ofReal √(4 * δ / 3)
  rw [← ENNReal.ofReal_mul (by positivity)]
  --> ⊢ ENNReal.ofReal ((√(2 * π))⁻¹ * (2 * √(2 * δ))) ≤ ENNReal.ofReal √(4 * δ / 3)
  refine ENNReal.ofReal_le_ofReal (le_sqrt_of_sq_le ?_)
  --> ⊢ ((√(2 * π))⁻¹ * (2 * √(2 * δ))) ^ 2 ≤ 4 * δ / 3
  rw [mul_pow, mul_pow, inv_pow, sq_sqrt two_pi_pos.le, sq_sqrt (by linarith),
    inv_mul_le_iff₀ two_pi_pos]
  --> ⊢ 2 ^ 2 * (2 * δ) ≤ 2 * π * (4 * δ / 3)
  nlinarith [pi_gt_three]

theorem lintegral_pi_prod {m : ℕ} (μ : Fin m → Measure ℝ) [∀ i, SigmaFinite (μ i)] {f : ℝ → ENNReal}
    (hf : Measurable f) : ∫⁻ x, ∏ i, f (x i) ∂Measure.pi μ = ∏ i, ∫⁻ t, f t ∂μ i := by
  induction m with
  --> μ : Fin 0 → Measure ℝ  ⊢ ∫⁻ (x : Fin 0 → ℝ), ∏ i, f (x i) ∂Measure.pi μ = ∏ i, ∫⁻ (t : ℝ), f t ∂μ i
  | zero => simp
  | succ m ih =>
    --> ih : ∀ (μ : Fin m → Measure ℝ) [∀ (i : Fin m), SigmaFinite (μ i)], ∫⁻ (x : Fin m → ℝ), ∏ i, f (x i) ∂Measure.pi μ = ∏ i, ∫⁻ (t : ℝ), f t ∂μ i
    --> μ : Fin (m + 1) → Measure ℝ
    --> ⊢ ∫⁻ (x : Fin (m + 1) → ℝ), ∏ i, f (x i) ∂Measure.pi μ = ∏ i, ∫⁻ (t : ℝ), f t ∂μ i
    rw [Fin.prod_univ_succ, ← ih, ← lintegral_prod_mul hf.aemeasurable (Measurable.aemeasurable (by fun_prop))]
    --> ⊢ … = ∫⁻ (z : ℝ × (Fin m → ℝ)), f z.1 * ∏ i, f (z.2 i) ∂(μ 0).prod (Measure.pi fun i => μ i.succ)
    simp only [Fin.prod_univ_succ]
    --> ⊢ ∫⁻ (x : Fin (m + 1) → ℝ), f (x 0) * ∏ i, f (x i.succ) ∂Measure.pi μ = …
    exact (measurePreserving_piFinSuccAbove μ 0).lintegral_comp
      (f := fun z => f z.1 * ∏ i, f (z.2 i)) (by fun_prop)

theorem normal_eq (m : ℕ) : normal m = volume.withDensity fun x => ∏ i, gaussianPDF 0 1 (x i) := by
  refine Measure.pi_eq fun s hs => ?_
  --> s : Fin m → Set ℝ;  hs : ∀ (i : Fin m), MeasurableSet (s i)
  --> ⊢ (ℙ.withDensity fun x => ∏ i, gaussianPDF 0 1 (x i)) (Set.univ.pi s) = ∏ i, (gaussianReal 0 1) (s i)
  rw [withDensity_apply _ (.univ_pi hs), volume_pi, Measure.restrict_pi_pi,
    lintegral_pi_prod _ (measurable_gaussianPDF 0 1)]
  --> ⊢ ∏ i, ∫⁻ (t : ℝ) in s i, gaussianPDF 0 1 t ∂ℙ = ∏ i, (gaussianReal 0 1) (s i)
  simp only [gaussianReal_apply 0 one_ne_zero]

theorem density_shift {m : ℕ} {v : Fin m → ℝ} (hv : ∑ i, v i ^ 2 = 1) (s : ℝ) (y : Fin m → ℝ) :
    (∏ i, gaussianPDF 0 1 ((s • v + y) i)) * gaussianPDF 0 1 (-∑ i, v i * (s • v + y) i + s)
      = (∏ i, gaussianPDF 0 1 (y i)) * gaussianPDF 0 1 (∑ i, v i * y i + s) := by
  have h0 := gaussianPDFReal_nonneg 0 1
  --> h0 : ∀ (x : ℝ), 0 ≤ gaussianPDFReal 0 1 x
  simp only [gaussianPDF, ← ENNReal.ofReal_prod_of_nonneg fun _ _ => h0 _, ← ENNReal.ofReal_mul' (h0 _)]
  --> ⊢ ENNReal.ofReal ((∏ i, gaussianPDFReal 0 1 ((s • v + y) i)) * gaussianPDFReal 0 1 (-∑ i, v i * (s • v + y) i + s)) = ENNReal.ofReal ((∏ i, gaussianPDFReal 0 1 (y i)) * gaussianPDFReal 0 1 (∑ i, v i * y i + s))
  simp only [gaussianPDFReal, Finset.prod_mul_distrib, ← exp_sum, mul_mul_mul_comm _ (exp _), ← exp_add,
    Pi.add_apply, Pi.smul_apply, smul_eq_mul, NNReal.coe_one, mul_one, sub_zero]
  --> ⊢ ENNReal.ofReal ((∏ x, (√(2 * π))⁻¹) * (√(2 * π))⁻¹ * rexp (∑ x, -(s * v x + y x) ^ 2 / 2 + -(-∑ x, v x * (s * v x + y x) + s) ^ 2 / 2)) = ENNReal.ofReal ((∏ x, (√(2 * π))⁻¹) * (√(2 * π))⁻¹ * rexp (∑ x, -y x ^ 2 / 2 + -(∑ i, v i * y i + s) ^ 2 / 2))
  have e1 (i) : v i * (s * v i + y i) = s * v i ^ 2 + v i * y i := by ring
  have e2 (i) : -(s * v i + y i) ^ 2 / 2 = -s ^ 2 / 2 * v i ^ 2 + -s * (v i * y i) + -y i ^ 2 / 2 := by ring
  simp only [e1, e2, Finset.sum_add_distrib, ← Finset.mul_sum, hv]
  --> ⊢ ENNReal.ofReal ((∏ x, (√(2 * π))⁻¹) * (√(2 * π))⁻¹ * rexp (-s ^ 2 / 2 * 1 + -s * ∑ i, v i * y i + ∑ x, -y x ^ 2 / 2 + -(-(s * 1 + ∑ i, v i * y i) + s) ^ 2 / 2)) = …
  congr 3
  --> ⊢ … + … = ∑ x, -y x ^ 2 / 2 + -(∑ i, v i * y i + s) ^ 2 / 2
  ring

/-- A set is unlikely if it is unlikely on every line in one direction. This uses only translations,
since Mathlib's rotation invariance would make the kernels replay Fourier analysis. -/
theorem normal_le_of_lines {m : ℕ} {S : Set (Fin m → ℝ)} (hS : MeasurableSet S) {v : Fin m → ℝ}
    (hv : ∑ i, v i ^ 2 = 1) {p : ENNReal} (H : ∀ x, gaussianReal 0 1 {t | t • v + x ∈ S} ≤ p) :
    normal m S ≤ p := by
  have pdf := measurable_gaussianPDF 0 1
  --> pdf : Measurable (gaussianPDF 0 1)
  have hf : Measurable (S.indicator (1 : (Fin m → ℝ) → ENNReal)) := measurable_const.indicator hS
  have line (y : Fin m → ℝ) (c : ℝ) : ∫⁻ s, gaussianPDF 0 1 (c + s) * S.indicator 1 (s • v + y) ≤ p := by
    refine le_of_eq_of_le ?_ (H (-c • v + y))
    --> ⊢ … = (gaussianReal 0 1) {t | t • v + (-c • v + y) ∈ S}
    rw [gaussianReal_apply 0 one_ne_zero,
      ← lintegral_indicator (s := {t : ℝ | t • v + (-c • v + y) ∈ S}) (hS.preimage (by fun_prop)),
      ← lintegral_add_left_eq_self (Set.indicator _ _) c]
    --> ⊢ … = ∫⁻ (x : ℝ), {t | t • v + (-c • v + y) ∈ S}.indicator (gaussianPDF 0 1) (c + x) ∂ℙ
    refine lintegral_congr fun s => ?_
    --> s : ℝ  ⊢ … = … (gaussianPDF 0 1) (c + s)
    have e : (c + s) • v + (-(c • v) + y) = s • v + y := by rw [add_smul]; /-> ⊢ c • v + s • v + (-(c • v) + y) = s • v + y -/ abel
    by_cases h : s • v + y ∈ S <;> simp [e, h]
  rw [← lintegral_indicator_one hS]
  --> ⊢ ∫⁻ (a : Fin m → ℝ), S.indicator 1 a ∂normal m ≤ p
  generalize S.indicator (1 : (Fin m → ℝ) → ENNReal) = f at hf line
  --> f : (Fin m → ℝ) → ENNReal;  hf : Measurable f
  --> line : ∀ (y : Fin m → ℝ) (c : ℝ), ∫⁻ (s : ℝ), gaussianPDF 0 1 (c + s) * f (s • v + y) ≤ p
  --> ⊢ ∫⁻ (a : Fin m → ℝ), f a ∂normal m ≤ p
  have hρ : Measurable fun x : Fin m → ℝ => ∏ i, gaussianPDF 0 1 (x i) := by fun_prop
  calc ∫⁻ x, f x ∂normal m
    _ = ∫⁻ x : Fin m → ℝ, ∫⁻ s, (∏ i, gaussianPDF 0 1 (x i)) * gaussianPDF 0 1 (-∑ i, v i * x i + s) * f x := by
      rw [normal_eq, lintegral_withDensity_eq_lintegral_mul _ hρ hf]
      --> ⊢ ∫⁻ (a : Fin m → ℝ), ((fun x => ∏ i, gaussianPDF 0 1 (x i)) * f) a ∂ℙ = …
      refine lintegral_congr fun x => ?_
      --> x : Fin m → ℝ  ⊢ … x = ∫⁻ (s : ℝ), …
      rw [lintegral_mul_const _ (by fun_prop), lintegral_const_mul _ (by fun_prop),
        lintegral_add_left_eq_self, lintegral_gaussianPDF_eq_one 0 one_ne_zero, mul_one, Pi.mul_apply]
    _ = ∫⁻ s, ∫⁻ y : Fin m → ℝ,
        (∏ i, gaussianPDF 0 1 (y i)) * (gaussianPDF 0 1 (∑ i, v i * y i + s) * f (s • v + y)) := by
      rw [lintegral_lintegral_swap (by fun_prop)]
      --> ⊢ ∫⁻ (y : ℝ) (x : Fin m → ℝ), (∏ i, gaussianPDF 0 1 (x i)) * gaussianPDF 0 1 (-∑ i, v i * x i + y) * f x = …
      refine lintegral_congr fun s => ?_
      --> s : ℝ
      --> ⊢ ∫⁻ (x : Fin m → ℝ), (∏ i, gaussianPDF 0 1 (x i)) * gaussianPDF 0 1 (-∑ i, v i * x i + s) * f x = ∫⁻ (y : Fin m → ℝ), …
      rw [← lintegral_add_left_eq_self _ (s • v)]
      --> ⊢ ∫⁻ (x : Fin m → ℝ), (∏ i, gaussianPDF 0 1 ((s • v + x) i)) * gaussianPDF 0 1 (-∑ i, v i * (s • v + x) i + s) * f (s • v + x) ∂ℙ = …
      simp only [density_shift hv, ← mul_assoc]
    _ ≤ ∫⁻ _, p ∂normal m := by
      rw [lintegral_lintegral_swap (by fun_prop), normal_eq,
        lintegral_withDensity_eq_lintegral_mul _ hρ measurable_const]
      --> ⊢ ∫⁻ (y : Fin m → ℝ) (x : ℝ), (∏ i, gaussianPDF 0 1 (y i)) * (gaussianPDF 0 1 (∑ i, v i * y i + x) * f (x • v + y)) ≤ ∫⁻ (a : Fin m → ℝ), ((fun x => ∏ i, gaussianPDF 0 1 (x i)) * fun x => p) a ∂ℙ
      refine lintegral_mono fun y => ?_
      --> y : Fin m → ℝ  ⊢ ∫⁻ (x : ℝ), … ≤ … y
      rw [lintegral_const_mul _ (by fun_prop)]
      --> ⊢ (∏ i, gaussianPDF 0 1 (y i)) * ∫⁻ (a : ℝ), gaussianPDF 0 1 (∑ i, v i * y i + a) * f (a • v + y) ≤ …
      exact mul_le_mul' le_rfl (line y _)
    _ = p := by simp

theorem normal_quad {m : ℕ} (Q : Matrix (Fin m) (Fin m) ℝ) {δ : ℝ} (hδ : 0 ≤ δ) {v : Fin m → ℝ}
    (hv : 0 < ∑ i, v i ^ 2) (hQ : ∑ i, v i ^ 2 ≤ |Q.toBilin' v v|) :
    normal m {x | |Q.toBilin' x x| ≤ δ} ≤ ENNReal.ofReal √(4 * δ / 3) := by
  obtain ⟨u, hu, large⟩ : ∃ u : Fin m → ℝ, ∑ i, u i ^ 2 = 1 ∧ 1 ≤ |Q.toBilin' u u| := by
    have h := (inv_pos.2 hv).le
    --> h : 0 ≤ (∑ i, v i ^ 2)⁻¹
    refine ⟨√(∑ i, v i ^ 2)⁻¹ • v, ?_, ?_⟩
    --> ⊢ ∑ i, (√(∑ i, v i ^ 2)⁻¹ • v) i ^ 2 = 1
    · simp only [Pi.smul_apply, smul_eq_mul, mul_pow, ← Finset.mul_sum, sq_sqrt h, inv_mul_cancel₀ hv.ne']
    --> ⊢ 1 ≤ |((Matrix.toBilin' Q) (√(∑ i, v i ^ 2)⁻¹ • v)) (√(∑ i, v i ^ 2)⁻¹ • v)|
    · simpa only [map_smul, LinearMap.smul_apply, smul_eq_mul, ← mul_assoc, mul_self_sqrt h, abs_mul,
        abs_of_nonneg h, one_le_inv_mul₀ hv] using hQ
  refine normal_le_of_lines (measurableSet_le ?_ measurable_const) hu fun x => ?_
  --> ⊢ Measurable fun x => |((Matrix.toBilin' Q) x) x|
  · simp only [Matrix.toBilin'_apply]
    --> ⊢ Measurable fun x => |∑ i, ∑ j, x i * Q i j * x j|
    fun_prop
  --> x : Fin m → ℝ
  --> ⊢ (gaussianReal 0 1) {t | t • u + x ∈ {a | |((Matrix.toBilin' Q) a) a| ≤ δ}} ≤ ENNReal.ofReal √(4 * δ / 3)
  refine (gaussian_parabola large hδ (Q.toBilin' u x + Q.toBilin' x u) (Q.toBilin' x x)).trans'
    (measure_mono fun t (ht : _ ≤ δ) => le_of_eq_of_le (α := ℝ) ?_ ht)
  --> t : ℝ;  ht : |((Matrix.toBilin' Q) (t • u + x)) (t • u + x)| ≤ δ
  --> ⊢ |((Matrix.toBilin' Q) u) u * t ^ 2 + (((Matrix.toBilin' Q) u) x + ((Matrix.toBilin' Q) x) u) * t + ((Matrix.toBilin' Q) x) x| = |((Matrix.toBilin' Q) (t • u + x)) (t • u + x)|
  simp only [map_add, map_smul, LinearMap.add_apply, LinearMap.smul_apply, smul_eq_mul]
  --> ⊢ … = |t * (t * ((Matrix.toBilin' Q) u) u + ((Matrix.toBilin' Q) x) u) + (t * ((Matrix.toBilin' Q) u) x + ((Matrix.toBilin' Q) x) x)|
  congr 1
  --> ⊢ ((Matrix.toBilin' Q) u) u * t ^ 2 + (((Matrix.toBilin' Q) u) x + ((Matrix.toBilin' Q) x) u) * t + ((Matrix.toBilin' Q) x) x = t * (t * ((Matrix.toBilin' Q) u) u + ((Matrix.toBilin' Q) x) u) + (t * ((Matrix.toBilin' Q) u) x + ((Matrix.toBilin' Q) x) x)
  ring

theorem law_repeat (S : Set Chance.Draw) (r : ℕ) :
    Chance.law {d | ∀ t, t < r → Chance.part d t ∈ S} ≤ Chance.law S ^ r := by
  have hS := measurableSet_toMeasurable Chance.law S
  --> hS : MeasurableSet (toMeasurable Chance.law S)
  have h := Chance.indep_part.measure_inter_preimage_eq_mul (Finset.range r) fun _ _ => hS
  --> h : Chance.law (⋂ i ∈ Finset.range r, (fun d => Chance.part d i) ⁻¹' toMeasurable Chance.law S) = ∏ i ∈ Finset.range r, Chance.law ((fun d => Chance.part d i) ⁻¹' toMeasurable Chance.law S)
  simp only [(Chance.law_part _).measure_preimage hS.nullMeasurableSet, measure_toMeasurable,
    Finset.prod_const, Finset.card_range] at h
  --> h : Chance.law (⋂ i ∈ Finset.range r, (fun d => Chance.part d i) ⁻¹' toMeasurable Chance.law S) = Chance.law S ^ r
  exact h ▸ measure_mono fun d hd => Set.mem_iInter₂.2 fun t ht =>
    subset_toMeasurable _ _ (hd t (Finset.mem_range.1 ht))

theorem test {P : Chance.Draw → Prop} (hP : (1 : ℝ) / 10 ^ 9 < Chance.law.real {d | P d}) {m r : ℕ}
    {δ : ℝ} (hδ : (4 * δ / 3) ^ r * 1000000000000000000 ≤ 1) {q : (ℕ → ℝ) → ℝ} (hq : NRG.IsQuad m q)
    (H : ∀ d, P d → ∀ t, t < r → |q (gauss (Chance.part d t))| ≤ δ) (v : ℕ → ℝ)
    (hv : 0 < ∑ i ∈ Finset.range m, v i ^ 2) : |q v| < ∑ i ∈ Finset.range m, v i ^ 2 := by
  obtain ⟨d, hd⟩ := nonempty_of_measureReal_ne_zero (lt_trans (by positivity) hP).ne'
  --> d : Chance.Draw;  hd : d ∈ {d | P d}
  have δ0 : 0 ≤ δ := (abs_nonneg _).trans (H d hd 0 (Nat.pos_of_ne_zero fun h => by norm_num [h] at hδ))
  obtain ⟨Q, hQ⟩ : ∃ Q : Matrix (Fin m) (Fin m) ℝ, ∀ z, q z = Q.toBilin' (z ·) (z ·) :=
    hq.elim fun Q hQ => ⟨.of fun i j => Q i j, by simp [hQ, Matrix.toBilin'_apply, Finset.sum_range]⟩
  contrapose! hP
  --> hP : ∑ i ∈ Finset.range m, v i ^ 2 ≤ |q v|  ⊢ Chance.law.real {d | P d} ≤ 1 / 10 ^ 9
  rw [Finset.sum_range] at hP hv
  --> hv : 0 < ∑ i, v ↑i ^ 2;  hP : ∑ i, v ↑i ^ 2 ≤ |q v|
  simp only [hQ] at hP H
  --> hP : ∑ i, v ↑i ^ 2 ≤ |((Matrix.toBilin' Q) fun x => v ↑x) fun x => v ↑x|
  --> H : ∀ (d : Chance.Draw), P d → ∀ t < r, |((Matrix.toBilin' Q) fun x => gauss (Chance.part d t) ↑x) fun x => gauss (Chance.part d t) ↑x| ≤ δ
  have once := ((law_vector m).measure_preimage_le _).trans (normal_quad Q δ0 hv hP)
  --> once : Chance.law ((fun d i => gauss d ↑i) ⁻¹' {x | |((Matrix.toBilin' Q) x) x| ≤ δ}) ≤ ENNReal.ofReal √(4 * δ / 3)
  refine ENNReal.toReal_le_of_le_ofReal (by positivity) ((measure_mono H).trans
    (((law_repeat _ r).trans (pow_le_pow_left' once r)).trans ?_))
  --> ⊢ ENNReal.ofReal √(4 * δ / 3) ^ r ≤ ENNReal.ofReal (1 / 10 ^ 9)
  rw [← ENNReal.ofReal_pow (sqrt_nonneg _)]
  --> ⊢ ENNReal.ofReal (√(4 * δ / 3) ^ r) ≤ ENNReal.ofReal (1 / 10 ^ 9)
  refine ENNReal.ofReal_le_ofReal (le_of_sq_le_sq ?_ (by positivity))
  --> ⊢ (√(4 * δ / 3) ^ r) ^ 2 ≤ (1 / 10 ^ 9) ^ 2
  rw [pow_right_comm, sq_sqrt (by positivity)]
  --> ⊢ (4 * δ / 3) ^ r ≤ (1 / 10 ^ 9) ^ 2
  linarith

end AIM.Prob

end

section -- AIM.NRG.Test



/-! From the two randomised tests to the inequality of one half step. Nothing here depends on how
the matrices are stored: they are any linear operators. -/

namespace AIM.NRG

open Finset

noncomputable section

def cut (n : ℕ) : Map := fun x p => if p < n then x p else 0

def IsLinVec (n : ℕ) (x : Map) : Prop := ∀ p, IsLin n (x · p)

def IsLinOp (A : Map) : Prop := ∀ ⦃n : ℕ⦄ ⦃x : Map⦄, IsLinVec n x → IsLinVec n fun z => A (x z)

def IsQuadOp (m : Form) : Prop := ∀ ⦃n : ℕ⦄ ⦃x : Map⦄, IsLinVec n x → IsQuad n fun z => m (x z)

def sumSq (n : ℕ) : Form := fun x => ∑ p ∈ range n, x p ^ 2

def qf (n : ℕ) (M : Map) : Form := fun x => ∑ p ∈ range n, x p * M x p

variable {n n' : ℕ} {A : Map} {m m' : Form} {c s α β γ κ : ℝ}

theorem cut_of_lt {p : ℕ} (h : p < n) (x : ℕ → ℝ) : cut n x p = x p := if_pos h

theorem cut_congr {x y : ℕ → ℝ} (h : ∀ p, p < n → x p = y p) : cut n x = cut n y :=
  funext fun p => ite_congr rfl (h p) fun _ => rfl

theorem sumSq_congr {x y : ℕ → ℝ} (h : ∀ p, p < n → x p = y p) : sumSq n x = sumSq n y :=
  sum_congr rfl fun p hp => by rw [h p (mem_range.1 hp)]

theorem cut_cut (x : ℕ → ℝ) : cut n (cut n x) = cut n x := cut_congr fun _ h => if_pos h

theorem sumSq_cut (x : ℕ → ℝ) : sumSq n (cut n x) = sumSq n x := sumSq_congr fun _ h => if_pos h

theorem sumSq_nonneg (n : ℕ) (x : ℕ → ℝ) : 0 ≤ sumSq n x := sum_nonneg fun _ _ => sq_nonneg _

theorem IsLinOp.cut (n : ℕ) : IsLinOp (cut n) := fun _ _ h p => .ite (fun _ => h p) .zero

theorem IsLinOp.lift4 (hA : IsLinOp A) : IsLinOp (lift4 A) := fun _ _ h _ => hA (fun _ => h _) _

theorem IsLinOp.yv (c s : ℝ) (b : ℕ) : IsLinOp (yv c s · b) := fun _ _ h _ =>
  .ite (fun _ => .ite (fun _ => h _) (((h _).smul _).sub ((h _).smul _)))
    (.ite (fun _ => ((h _).smul _).add ((h _).smul _)) (h _))

theorem IsQuadOp.sumSq (n : ℕ) : IsQuadOp (sumSq n) := fun _ _ h => .sum fun p _ => (h p).sq

theorem IsLinOp.qf (hA : IsLinOp A) (n : ℕ) : IsQuadOp (qf n A) := fun _ _ h =>
  .sum fun p _ => (h p).mul (hA h p)

theorem IsQuadOp.comp (hm : IsQuadOp m) (hA : IsLinOp A) : IsQuadOp fun x => m (A x) :=
  fun _ _ h => hm (hA h)

theorem IsQuadOp.sub (hm : IsQuadOp m) (hm' : IsQuadOp m') : IsQuadOp fun x => m x - m' x :=
  fun _ _ h => (hm h).sub (hm' h)

theorem IsQuadOp.smul (hm : IsQuadOp m) (c : ℝ) : IsQuadOp fun x => c * m x :=
  fun _ _ h => (hm h).smul c

theorem IsQuadOp.X (hm : IsQuadOp m) : IsQuadOp (X c s α β γ κ n m) := fun _ _ h =>
  have y (b : ℕ) := IsLinOp.yv c s b h
  have t {a : ℝ} {b p b' p' : ℕ} := ((y b p).smul a).mul (y b' p')
  .add (.sum fun b _ => hm (y b)) (.sum fun _ _ => (((t.add t).add t).add t).add t)

theorem X_cut (x : ℕ → ℝ) :
    X c s α β γ κ n (fun y => m (cut (4 * n) y)) x = X c s α β γ κ n m (cut (8 * n) x) := by
  have e (b : ℕ) : yv c s (cut (8 * n) x) b = cut (4 * n) (yv c s x b) := by
    funext p
    --> p : ℕ  ⊢ yv c s (cut (8 * n) x) b p = cut (4 * n) (yv c s x b) p
    by_cases h : p < 4 * n <;>
      simp (disch := omega) only [yv, cut, if_pos, if_neg, mul_zero, sub_zero, add_zero, ite_self]
  simp only [X, e]
  --> ⊢ ∑ x_1 ∈ range 2, m (cut (4 * n) (yv c s x x_1)) + ∑ i ∈ range (2 * n), h2 α β γ κ (yv c s x 0 (2 * i)) (yv c s x 0 (2 * i + 1)) (yv c s x 1 (2 * i)) (yv c s x 1 (2 * i + 1)) = ∑ x_1 ∈ range 2, m (cut (4 * n) (yv c s x x_1)) + ∑ x_1 ∈ range (2 * n), h2 α β γ κ (cut (4 * n) (yv c s x 0) (2 * x_1)) (cut (4 * n) (yv c s x 0) (2 * x_1 + 1)) (cut (4 * n) (yv c s x 1) (2 * x_1)) (cut (4 * n) (yv c s x 1) (2 * x_1 + 1))
  refine congr_arg _ (sum_congr rfl fun i hi => ?_)
  --> i : ℕ;  hi : i ∈ range (2 * n)
  --> ⊢ … = h2 α β γ κ (cut (4 * n) (yv c s x 0) (2 * i)) (cut (4 * n) (yv c s x 0) (2 * i + 1)) (cut (4 * n) (yv c s x 1) (2 * i)) (cut (4 * n) (yv c s x 1) (2 * i + 1))
  have := mem_range.1 hi
  --> this : i < 2 * n
  simp (disch := omega) only [cut_of_lt]

/-- What the randomised test shows about a quadratic form. -/
def Small (n : ℕ) (q : Form) : Prop := IsQuad n q → ∀ v, 0 < sumSq n v → |q v| < sumSq n v

def resid (n : ℕ) (w : ℕ → ℝ) (m : Form) (nL : ℕ) (L : Map) : Form := fun z =>
  m (cut n fun p => w p * z p) - sumSq nL (L (cut n fun p => w p * z p)) - sumSq n z

theorem Small.pos {w : ℕ → ℝ} {nL : ℕ} (H : Small n (resid n w m nL A)) (hw : ∀ p, p < n → 0 < w p)
    (hm : IsQuadOp m) (hA : IsLinOp A) (y : ℕ → ℝ) :
    0 ≤ m (cut n y) ∧ (m (cut n y) ≤ 0 → ∀ p, p < n → y p = 0) := by
  have hv : IsLinVec n fun z => cut n fun p => w p * z p := fun p =>
    .ite (fun h => (IsLin.coord h).smul _) .zero
  obtain ⟨z, hz⟩ : ∃ z : ℕ → ℝ, ∀ p, p < n → y p = w p * z p :=
    ⟨y / w, fun p hp => (mul_div_cancel₀ _ (hw p hp).ne').symm⟩
  rw [cut_congr hz]
  --> ⊢ 0 ≤ m (cut n fun p => w p * z p) ∧ (m (cut n fun p => w p * z p) ≤ 0 → ∀ p < n, y p = 0)
  rcases (sumSq_nonneg n z).eq_or_lt' with h | h
  --> h : sumSq n z = 0
  · have h0 (p : ℕ) (hp : p < n) : z p = 0 :=
      sq_eq_zero_iff.1 ((sum_eq_zero_iff_of_nonneg fun _ _ => sq_nonneg _).1 h p (mem_range.2 hp))
    obtain ⟨Q, hQ⟩ := hm hv
    --> Q : ℕ → ℕ → ℝ
    --> hQ : ∀ (z : ℕ → ℝ), (fun z => m (cut n fun p => w p * z p)) z = ∑ i ∈ range n, ∑ j ∈ range n, z i * Q i j * z j
    refine ⟨((hQ z).trans (sum_eq_zero fun p hp => ?_)).ge, fun _ p hp => ?_⟩
    --> p : ℕ;  hp : p ∈ range n  ⊢ ∑ j ∈ range n, z p * Q p j * z j = 0
    · simp [h0 p (mem_range.1 hp)]
    --> x✝ : m (cut n fun p => w p * z p) ≤ 0;  p : ℕ;  hp : p < n  ⊢ y p = 0
    · rw [hz p hp, h0 p hp, mul_zero]
  --> h : 0 < sumSq n z
  · have h1 := neg_lt_of_abs_lt <|
      H (((hm hv).sub (IsQuadOp.sumSq _ (hA hv))).sub (.sum fun _ h => (IsLin.coord h).sq)) z h
    --> h1 : -sumSq n z < resid n w m nL A z
    have h2 := sumSq_nonneg nL (A (cut n fun p => w p * z p))
    --> h2 : 0 ≤ sumSq nL (A (cut n fun p => w p * z p))
    rw [resid] at h1
    --> h1 : -sumSq n z < m (cut n fun p => w p * z p) - sumSq nL (A (cut n fun p => w p * z p)) - sumSq n z
    exact ⟨by linarith, fun _ _ _ => by linarith⟩

theorem lift4_cut (x : ℕ → ℝ) : lift4 A (cut (4 * n) x) = lift4 (fun y => A (cut n y)) x :=
  funext fun p => congr_fun (congr_arg A (funext fun i => if_congr (by omega) rfl rfl)) _

theorem IsLinOp.on_cut (hA : IsLinOp A) (n : ℕ) : IsLinVec n fun y => A (NRG.cut n y) :=
  hA fun _ => .ite .coord .zero

theorem exists_inverse (hA : IsLinVec n A) (h : ∀ y, (∀ i, i < n → A y i = 0) → ∀ p, p < n → y p = 0) :
    ∃ V : Map, IsLinVec n V ∧ (∀ x, cut n (V x) = V x) ∧ ∀ x i, i < n → A (V x) i = x i := by
  choose a ha using hA
  --> a : ℕ → ℕ → ℝ;  ha : ∀ (p : ℕ) (z : ℕ → ℝ), (fun x => A x p) z = ∑ i ∈ range n, a p i * z i
  let U : Matrix (Fin n) (Fin n) ℝ := .of fun i j => a i j
  let ext (v : Fin n → ℝ) (j : ℕ) : ℝ := if h : j < n then v ⟨j, h⟩ else 0
  have e (v : Fin n → ℝ) (i : ℕ) (hi : i < n) : A (ext v) i = U.mulVec v ⟨i, hi⟩ := by
    simp [ha, sum_range, ext, U, Matrix.mulVec, dotProduct]
  have hU : U.det ≠ 0 := fun h0 => by
    --> h0 : U.det = 0  ⊢ False
    obtain ⟨v, hv, h0⟩ := Matrix.exists_mulVec_eq_zero_iff.2 h0
    --> v : Fin n → ℝ;  hv : v ≠ 0;  h0 : U.mulVec v = 0
    refine hv (funext fun p => ?_)
    --> p : Fin n  ⊢ v p = 0 p
    simpa [ext] using h (ext v) (fun i hi => by rw [e v i hi, h0]; rfl) p p.2
  refine ⟨fun x => ext (U⁻¹.mulVec fun i => x i), fun j => ?_, fun x => funext fun j => ?_,
    fun x i hi => ?_⟩
  --> j : ℕ  ⊢ IsLin n fun x => (fun x => ext (U⁻¹.mulVec fun i => x ↑i)) x j
  · by_cases hj : j < n <;> simp only [ext, hj, dite_true, dite_false, IsLin.zero]
    --> hj : j < n  ⊢ IsLin n fun x => U⁻¹.mulVec (fun i => x ↑i) ⟨j, ⋯⟩
    exact ⟨ext (U⁻¹ ⟨j, hj⟩), fun z => by simp [sum_range, ext, Matrix.mulVec, dotProduct]⟩
  --> x : ℕ → ℝ;  j : ℕ
  --> ⊢ cut n ((fun x => ext (U⁻¹.mulVec fun i => x ↑i)) x) j = (fun x => ext (U⁻¹.mulVec fun i => x ↑i)) x j
  · by_cases hj : j < n <;> simp [cut, ext, hj]
  --> x : ℕ → ℝ;  i : ℕ;  hi : i < n  ⊢ A ((fun x => ext (U⁻¹.mulVec fun i => x ↑i)) x) i = x i
  · rw [e _ i hi, Matrix.mulVec_mulVec, U.mul_nonsing_inv hU.isUnit, Matrix.one_mulVec]

/-- The tests of one half step, with `nv` columns in `U`. -/
def test1 (σ : ℝ) (n n' : ℕ) (m m' : Form) (U : Map) : Form := fun v =>
  σ * (m (cut (8 * n) (lift4 U v)) - m' (cut (4 * n') v))

def test2 (σ : ℝ) (n n' : ℕ) (U : Map) : Form := fun v => σ * (sumSq (2 * n) (U v) - sumSq n' v)

theorem IsQuadOp.test1 {σ : ℝ} (hm : IsQuadOp m) (hm' : IsQuadOp m') (hA : IsLinOp A) :
    IsQuadOp (test1 σ n n' m m' A) :=
  (((hm.comp (.cut _)).comp hA.lift4).sub (hm'.comp (.cut _))).smul σ

theorem IsQuadOp.test2 {σ : ℝ} (hA : IsLinOp A) : IsQuadOp (test2 σ n n' A) :=
  (((IsQuadOp.sumSq _).comp hA).sub (.sumSq _)).smul σ

section

variable {U L Q : Map} {w1 w2 : ℕ → ℝ} {nL nQ : ℕ} (hm : IsQuadOp m) (hm' : IsQuadOp m')
  (hU : IsLinOp U) (hL : IsLinOp L) (hQ : IsLinOp Q)
include hm hm' hU hL hQ

theorem above_upper (hw1 : ∀ p, p < 4 * n' → 0 < w1 p) (hw2 : ∀ p, p < n' → 0 < w2 p)
    (H1 : Small (4 * n') (resid (4 * n') w1 (test1 (-1) n n' m m' U) nL L))
    (H2 : Small n' (resid n' w2 (test2 (-1) n n' U) nQ Q)) :
    Above n' (fun y => m' (cut (4 * n') y)) (2 * n) fun x => m (cut (8 * n) x) := by
  refine ⟨_, hU.on_cut n', fun y => ?_, fun x => ?_⟩
  --> y : ℕ → ℝ  ⊢ ∑ j ∈ range (2 * n), U (cut n' y) j ^ 2 ≤ ∑ i ∈ range n', y i ^ 2
  · have := (H2.pos hw2 (.test2 hU) hQ y).1
    --> this : 0 ≤ test2 (-1) n n' U (cut n' y)
    rwa [test2, neg_one_mul, neg_sub, sub_nonneg, sumSq_cut] at this
  --> x : ℕ → ℝ
  --> ⊢ (fun x => m (cut (8 * n) x)) (lift4 (fun y => U (cut n' y)) x) ≤ (fun y => m' (cut (4 * n') y)) x
  · have := (H1.pos hw1 (hm.test1 hm' hU) hL x).1
    --> this : 0 ≤ test1 (-1) n n' m m' U (cut (4 * n') x)
    rwa [test1, neg_one_mul, neg_sub, sub_nonneg, cut_cut, lift4_cut] at this

theorem above_lower (hw1 : ∀ p, p < 4 * (2 * n) → 0 < w1 p) (hw2 : ∀ p, p < 2 * n → 0 < w2 p)
    (H1 : Small (4 * (2 * n)) (resid (4 * (2 * n)) w1 (test1 1 n n' m m' U) nL L))
    (H2 : Small (2 * n) (resid (2 * n) w2 (test2 1 n n' U) nQ Q)) :
    Above (2 * n) (fun x => m (cut (8 * n) x)) n' fun y => m' (cut (4 * n') y) := by
  have P1 := H1.pos hw1 (hm.test1 hm' hU) hL
  --> P1 : ∀ (y : ℕ → ℝ), 0 ≤ test1 1 n n' m m' U (cut (4 * (2 * n)) y) ∧ (test1 1 n n' m m' U (cut (4 * (2 * n)) y) ≤ 0 → ∀ p < 4 * (2 * n), y p = 0)
  have P2 := H2.pos hw2 (.test2 hU) hQ
  --> P2 : ∀ (y : ℕ → ℝ), 0 ≤ test2 1 n n' U (cut (2 * n) y) ∧ (test2 1 n n' U (cut (2 * n) y) ≤ 0 → ∀ p < 2 * n, y p = 0)
  simp only [test1, test2, one_mul, sub_nonneg, sub_nonpos] at P1 P2
  --> P1 : ∀ (y : ℕ → ℝ), m' (cut (4 * n') (cut (4 * (2 * n)) y)) ≤ m (cut (8 * n) (lift4 U (cut (4 * (2 * n)) y))) ∧ (m (cut (8 * n) (lift4 U (cut (4 * (2 * n)) y))) ≤ m' (cut (4 * n') (cut (4 * (2 * n)) y)) → ∀ p < 4 * (2 * n), y p = 0)
  --> P2 : ∀ (y : ℕ → ℝ), sumSq n' (cut (2 * n) y) ≤ sumSq (2 * n) (U (cut (2 * n) y)) ∧ (sumSq (2 * n) (U (cut (2 * n) y)) ≤ sumSq n' (cut (2 * n) y) → ∀ p < 2 * n, y p = 0)
  obtain ⟨V, hV, hc, hinv⟩ := exists_inverse (hU.on_cut (2 * n)) fun y hy => (P2 y).2 <|
    (sum_eq_zero fun i hi => sq_eq_zero_iff.2 (hy i (mem_range.1 hi))).trans_le (sumSq_nonneg _ _)
  --> V : Map;  hV : IsLinVec (2 * n) V;  hc : ∀ (x : ℕ → ℝ), cut (2 * n) (V x) = V x
  --> hinv : ∀ (x : ℕ → ℝ), ∀ i < 2 * n, U (cut (2 * n) (V x)) i = x i
  simp only [hc] at hinv
  --> hinv : ∀ (x : ℕ → ℝ), ∀ i < 2 * n, U (V x) i = x i
  refine ⟨V, hV, fun y => ?_, fun x => ?_⟩
  --> y : ℕ → ℝ  ⊢ ∑ j ∈ range n', V y j ^ 2 ≤ ∑ i ∈ range (2 * n), y i ^ 2
  · have := (P2 (V y)).1
    --> this : sumSq n' (cut (2 * n) (V y)) ≤ sumSq (2 * n) (U (cut (2 * n) (V y)))
    rwa [hc, sumSq_congr (hinv y)] at this
  --> x : ℕ → ℝ  ⊢ (fun y => m' (cut (4 * n') y)) (lift4 V x) ≤ (fun x => m (cut (8 * n) x)) x
  · have e1 : cut (4 * (2 * n)) (lift4 V x) = lift4 V x := funext fun p =>
      (if_congr (by omega) rfl rfl).trans (congr_fun (hc fun i => x (4 * i + p % 4)) (p / 4))
    have e2 : cut (8 * n) (lift4 U (lift4 V x)) = cut (8 * n) x := cut_congr fun p hp => by
      --> p : ℕ;  hp : p < 8 * n  ⊢ lift4 U (lift4 V x) p = x p
      have (i : ℕ) : (4 * i + p % 4) % 4 = p % 4 ∧ (4 * i + p % 4) / 4 = i := by omega
      simp only [lift4, this]
      --> ⊢ U (fun i => V (fun i => x (4 * i + p % 4)) i) (p / 4) = x p
      rw [hinv _ _ (by omega), Nat.div_add_mod]
    have := (P1 (lift4 V x)).1
    --> this : m' (cut (4 * n') (cut (4 * (2 * n)) (lift4 V x))) ≤ m (cut (8 * n) (lift4 U (cut (4 * (2 * n)) (lift4 V x))))
    rwa [e1, e2] at this

end

end

end AIM.NRG

end

section -- AIM.NRG.Cert


/-! The certificate of num/nrg.py. -/

namespace AIM.NRG

open Finset

noncomputable section

/-- The matrices of a certificate as operators, and their entries. -/
structure Mats (op : ℕ → Map) (entry : ℕ → ℕ → ℕ → ℝ) : Prop where
  lin : ∀ m, IsLinOp (op m)
  eq : ∀ m n x i, op m (cut n x) i = ∑ j ∈ range n, entry m i j * x j

def spmv (val : ℕ → ℕ → ℝ) (ptr len cptr : ℕ → ℕ → ℕ) (col : ℕ → ℕ) (m : ℕ) : Map := fun x i =>
  ∑ t ∈ range (len m i), val m (ptr m i + t) * x (col (cptr m i + t))

theorem mats_spmv (val : ℕ → ℕ → ℝ) (ptr len cptr : ℕ → ℕ → ℕ) (col : ℕ → ℕ) :
    Mats (spmv val ptr len cptr col) fun m i j =>
      ∑ t ∈ range (len m i), if col (cptr m i + t) = j then val m (ptr m i + t) else 0 := by
  refine ⟨fun _ _ _ h _ => .sum fun _ _ => (h _).smul _, fun m n x i => ?_⟩
  --> m n : ℕ;  x : ℕ → ℝ;  i : ℕ
  --> ⊢ spmv val ptr len cptr col m (cut n x) i = ∑ j ∈ range n, (∑ t ∈ range (len m i), …) * x j
  simp only [sum_mul]
  --> ⊢ … = ∑ x_1 ∈ range n, ∑ i_1 ∈ range (len m i), (if col (cptr m i + i_1) = x_1 then val m (ptr m i + i_1) else 0) * x x_1
  rw [sum_comm]
  --> ⊢ … = ∑ y ∈ range (len m i), ∑ x_1 ∈ range n, (if col (cptr m i + y) = x_1 then val m (ptr m i + y) else 0) * x x_1
  simp [spmv, cut]

theorem Mats.qf_cut {op : ℕ → Map} {entry : ℕ → ℕ → ℕ → ℝ} (H : Mats op entry) (m n : ℕ) (x : ℕ → ℝ) :
    qf n (op m) (cut n x) = ∑ i ∈ range n, ∑ j ∈ range n, x i * entry m i j * x j :=
  sum_congr rfl fun i hi => by simp only [H.eq, cut_of_lt (mem_range.1 hi), mul_sum, mul_assoc]

theorem diag4_eq_sum (χ : ℕ) (d x : ℕ → ℝ) : diag4 χ d x
    = ∑ i ∈ range (4 * χ), ∑ j ∈ range (4 * χ), x i * (if i = j then d i else 0) * x j :=
  sum_congr rfl fun i hi => by simp [mem_range.1 hi]

theorem cos_sin (t : ℝ) : ((1 - t * t) / (1 + t * t)) ^ 2 + (2 * t / (1 + t * t)) ^ 2 = 1 := by
  have : 1 + t * t ≠ 0 := by nlinarith
  field_simp
  --> ⊢ (1 - t ^ 2) ^ 2 + t ^ 2 * 2 ^ 2 = (1 + t ^ 2) ^ 2
  ring

def sgn (low : ℕ) : ℝ := if low = 1 then 1 else -1

def cols (low : ℕ) (χ : ℕ → ℕ) (k : ℕ) : ℕ := if low = 1 then 2 * χ k else χ (k + 1)

def q1 (C : Chain) (op : ℕ → Map) (low : ℕ) (χ nL : ℕ → ℕ) (w : ℕ → ℕ → ℝ) (k : ℕ) : Form :=
  resid (4 * cols low χ k) (w k)
    (test1 (sgn low) (χ k) (χ (k + 1)) (C.grow (k / 2) (χ k) (qf (4 * χ k) (op (4 * k))))
      (qf (4 * χ (k + 1)) (op (4 * (k + 1)))) (op (4 * k + 1))) (nL k) (op (4 * k + 2))

def q2 (op : ℕ → Map) (low : ℕ) (χ nQ : ℕ → ℕ) (w : ℕ → ℕ → ℝ) (k : ℕ) : Form :=
  resid (cols low χ k) (w k) (test2 (sgn low) (χ k) (χ (k + 1)) (op (4 * k + 1))) (nQ k) (op (4 * k + 3))

def failures (n r : ℕ) (δ : ℝ) (f g : ℕ → Form) (d : Chance.Draw) : ℕ :=
  ∑ k ∈ range n, ∑ t ∈ range r,
    if |f k (Prob.gauss (Chance.part d t))| ≤ δ ∧ |g k (Prob.gauss (Chance.part d t))| ≤ δ then 0 else 1

theorem small_of_failures {n r k : ℕ} {δ : ℝ} {f g : ℕ → Form} {P : Chance.Draw → Prop}
    (hP : (1 : ℝ) / 10 ^ 9 < Chance.law.real {d | P d}) (hδ : (4 * δ / 3) ^ r * 1000000000000000000 ≤ 1)
    (H : ∀ d, P d → failures n r δ f g d = 0) (hk : k < n) (m : ℕ) : Small m (f k) ∧ Small m (g k) := by
  simp only [failures, sum_eq_zero_iff, mem_range, ite_eq_left_iff, one_ne_zero, imp_false, not_not] at H
  --> H : ∀ (d : Chance.Draw), P d → ∀ i < n, ∀ i_1 < r, |f i (Prob.gauss (Chance.part d i_1))| ≤ δ ∧ |g i (Prob.gauss (Chance.part d i_1))| ≤ δ
  exact ⟨fun hq => Prob.test hP hδ hq fun d hd t ht => (H d hd k hk t ht).1,
    fun hq => Prob.test hP hδ hq fun d hd t ht => (H d hd k hk t ht).2⟩

/-- The assertions that don't depend on the draw. -/
def Checks (C : Chain) (entry B : ℕ → ℕ → ℕ → ℝ) (low : ℕ) (χ : ℕ → ℕ) (w1 w2 : ℕ → ℕ → ℝ) (φ : ℕ → ℝ)
    (E : ℝ) : Prop :=
  χ 0 = 1 ∧
  (∀ r, r < C.N + 1 → PSD (r + 1) (fun i j => B (C.N - r) i j) ∧
    PSD (r + 1) (fun i j => C.T r i j + B (C.N - r) i j) ∧
    ∑ i ∈ range (r + 1), B (C.N - r) i i ≤ C.K (C.N - r)) ∧
  (∀ k, k < 2 * C.N → (∀ p, p < 4 * cols low χ k → 0 < w1 k p) ∧ ∀ p, p < cols low χ k → 0 < w2 k p) ∧
  PSD 4 (fun i j => sgn low * ((if i = j then C.first E i else 0) - entry 0 i j)) ∧
  if low = 1 then PSD (4 * χ (2 * C.N)) fun i j => entry (4 * (2 * C.N)) i j + if i = j then C.last i else 0
  else ∑ i ∈ range (4 * χ (2 * C.N)), ∑ j ∈ range (4 * χ (2 * C.N)),
    φ i * (entry (4 * (2 * C.N)) i j + if i = j then C.last i else 0) * φ j < 0

theorem sound {C : Chain} {op : ℕ → Map} {entry B : ℕ → ℕ → ℕ → ℝ} {low : ℕ} {χ nL nQ : ℕ → ℕ}
    {w1 w2 : ℕ → ℕ → ℝ} {φ : ℕ → ℝ} {E : ℝ} (ok : C.OK) (hM : Mats op entry)
    (H : Checks C entry B low χ w1 w2 φ E)
    (hq : ∀ k, k < 2 * C.N → ∀ m, Small m (q1 C op low χ nL w1 k) ∧ Small m (q2 op low χ nQ w2 k)) :
    if low = 1 then E ≤ E0 (C.N + 1) C.h else E0 (C.N + 1) C.h ≤ E := by
  obtain ⟨h0, -, hw, hfirst, hlast⟩ := H
  --> h0 : χ 0 = 1
  --> hw : ∀ k < 2 * C.N, (∀ p < 4 * cols low χ k, 0 < w1 k p) ∧ ∀ p < cols low χ k, 0 < w2 k p
  --> hfirst : PSD 4 fun i j => sgn low * ((if i = j then C.first E i else 0) - entry 0 i j)
  --> hlast : if low = 1 then PSD (4 * χ (2 * C.N)) fun i j => entry (4 * (2 * C.N)) i j + if i = j then C.last i else 0 else ∑ i ∈ range (4 * χ (2 * C.N)), ∑ j ∈ range (4 * χ (2 * C.N)), φ i * (entry (4 * (2 * C.N)) i j + if i = j then C.last i else 0) * φ j < 0
  let m (k : ℕ) : Form := fun x => qf (4 * χ k) (op (4 * k)) (cut (4 * χ k) x)
  have eX (k : ℕ) : C.grow (k / 2) (χ k) (m k) = _ := funext X_cut
  --> eX : ∀ (k : ℕ), C.grow (k / 2) (χ k) (m k) = fun x => X (C.c (k / 2)) (C.s (k / 2)) (C.α (k / 2)) (C.β (k / 2)) (C.γ (k / 2)) (C.K (k / 2) - C.K (k / 2 + 1)) (χ k) (qf (4 * χ k) (op (4 * k))) (cut (8 * χ k) x)
  have e0 (x : ℕ → ℝ) : 0 ≤ sgn low * (diag4 1 (C.first E) x - m 0 x) := by
    refine (hfirst x).trans_eq ?_
    --> ⊢ ∑ i ∈ range 4, ∑ j ∈ range 4, x i * (fun i j => sgn low * ((if i = j then C.first E i else 0) - entry 0 i j)) i j * x j = …
    simp only [m, hM.qf_cut, diag4_eq_sum, h0, ← sum_sub_distrib, mul_sum]
    --> ⊢ ∑ x_1 ∈ range 4, ∑ x_2 ∈ range 4, x x_1 * (sgn low * ((if x_1 = x_2 then C.first E x_1 else 0) - entry 0 x_1 x_2)) * x x_2 = ∑ x_1 ∈ range (4 * 1), ∑ i ∈ range (4 * 1), sgn low * ((x x_1 * if x_1 = i then C.first E x_1 else 0) * x i - x x_1 * entry (4 * 0) x_1 i * x i)
    exact sum_congr rfl fun i _ => sum_congr rfl fun j _ => by ring
  have e1 (x : ℕ → ℝ) : m (2 * C.N) x + diag4 (χ (2 * C.N)) C.last x
      = ∑ i ∈ range (4 * χ (2 * C.N)), ∑ j ∈ range (4 * χ (2 * C.N)),
        x i * (entry (4 * (2 * C.N)) i j + if i = j then C.last i else 0) * x j := by
    simp only [m, hM.qf_cut, diag4_eq_sum, mul_add, add_mul, sum_add_distrib]
  have L := hM.lin
  --> L : ∀ (m : ℕ), IsLinOp (op m)
  by_cases hl : low = 1 <;> simp only [q1, q2, cols, sgn, hl, if_true, if_false] at hw e0 hlast hq ⊢
  --> hl : low = 1;  hw : ∀ k < 2 * C.N, (∀ p < 4 * (2 * χ k), 0 < w1 k p) ∧ ∀ p < 2 * χ k, 0 < w2 k p
  --> e0 : ∀ (x : ℕ → ℝ), 0 ≤ 1 * (diag4 1 (C.first E) x - m 0 x)
  --> hlast : PSD (4 * χ (2 * C.N)) fun i j => entry (4 * (2 * C.N)) i j + if i = j then C.last i else 0
  --> hq : ∀ k < 2 * C.N, ∀ (m : ℕ), Small m (resid (4 * (2 * χ k)) (w1 k) (test1 1 (χ k) (χ (k + 1)) (C.grow (k / 2) (χ k) (qf (4 * χ k) (op (4 * k)))) (qf (4 * χ (k + 1)) (op (4 * (k + 1)))) (op (4 * k + 1))) (nL k) (op (4 * k + 2))) ∧ Small m (resid (2 * χ k) (w2 k) (test2 1 (χ k) (χ (k + 1)) (op (4 * k + 1))) (nQ k) (op (4 * k + 3)))
  --> ⊢ E ≤ E0 (C.N + 1) C.h
  · refine ok.lower χ m h0 (fun x => by linarith [e0 x]) (fun k hk => ?_) fun x => e1 x ▸ hlast x
    --> k : ℕ;  hk : k < 2 * C.N  ⊢ Above (2 * χ k) (C.grow (k / 2) (χ k) (m k)) (χ (k + 1)) (m (k + 1))
    rw [eX]
    --> ⊢ Above (2 * χ k) (fun x => X (C.c (k / 2)) (C.s (k / 2)) (C.α (k / 2)) (C.β (k / 2)) (C.γ (k / 2)) (C.K (k / 2) - C.K (k / 2 + 1)) (χ k) (qf (4 * χ k) (op (4 * k))) (cut (8 * χ k) x)) (χ (k + 1)) (m (k + 1))
    exact above_lower ((L _).qf _).X ((L _).qf _) (L _) (L _) (L _) (hw k hk).1 (hw k hk).2
      (hq k hk _).1 (hq k hk _).2
  --> hl : ¬low = 1;  hw : ∀ k < 2 * C.N, (∀ p < 4 * χ (k + 1), 0 < w1 k p) ∧ ∀ p < χ (k + 1), 0 < w2 k p
  --> e0 : ∀ (x : ℕ → ℝ), 0 ≤ -1 * (diag4 1 (C.first E) x - m 0 x)
  --> hlast : ∑ i ∈ range (4 * χ (2 * C.N)), ∑ j ∈ range (4 * χ (2 * C.N)), φ i * (entry (4 * (2 * C.N)) i j + if i = j then C.last i else 0) * φ j < 0
  --> hq : ∀ k < 2 * C.N, ∀ (m : ℕ), Small m (resid (4 * χ (k + 1)) (w1 k) (test1 (-1) (χ k) (χ (k + 1)) (C.grow (k / 2) (χ k) (qf (4 * χ k) (op (4 * k)))) (qf (4 * χ (k + 1)) (op (4 * (k + 1)))) (op (4 * k + 1))) (nL k) (op (4 * k + 2))) ∧ Small m (resid (χ (k + 1)) (w2 k) (test2 (-1) (χ k) (χ (k + 1)) (op (4 * k + 1))) (nQ k) (op (4 * k + 3)))
  --> ⊢ E0 (C.N + 1) C.h ≤ E
  · refine ok.upper χ m h0 (fun x => by linarith [e0 x]) (fun k hk => ?_) φ (e1 φ ▸ hlast)
    --> k : ℕ;  hk : k < 2 * C.N  ⊢ Above (χ (k + 1)) (m (k + 1)) (2 * χ k) (C.grow (k / 2) (χ k) (m k))
    rw [eX]
    --> ⊢ Above (χ (k + 1)) (m (k + 1)) (2 * χ k) fun x => X (C.c (k / 2)) (C.s (k / 2)) (C.α (k / 2)) (C.β (k / 2)) (C.γ (k / 2)) (C.K (k / 2) - C.K (k / 2 + 1)) (χ k) (qf (4 * χ k) (op (4 * k))) (cut (8 * χ k) x)
    exact above_upper ((L _).qf _).X ((L _).qf _) (L _) (L _) (L _) (hw k hk).1 (hw k hk).2
      (hq k hk _).1 (hq k hk _).2

end

end AIM.NRG

end

section


/-! The certificate in segments (gen/par). Half step `k` is tested with the matrices `ops (own k)` of its
segment, and all segments share the stored matrices. -/

namespace AIM.NRG

open Finset

abbrev Stored (N : ℕ) (own : ℕ → ℕ) (m : ℕ) : Prop :=
  m = 0 ∨ m = 4 * (2 * N) ∨ m % 4 = 0 ∧ own (m / 4 - 1) ≠ own (m / 4)

noncomputable def segFailures (n : ℕ) (r : ℕ → ℕ) (δ : ℕ → ℝ) (own : ℕ → ℕ) (s : ℕ) (f g : ℕ → Form)
    (d : Chance.Draw) : ℕ :=
  ∑ k ∈ range n, if own k = s then ∑ t ∈ range (r k),
    if |f k (Prob.gauss (Chance.part d t))| ≤ δ k ∧ |g k (Prob.gauss (Chance.part d t))| ≤ δ k then 0 else 1
  else 0

theorem segment_zero {n S k : ℕ} {own f : ℕ → ℕ} (hk : k < n) (hS : own k < S)
    (H : (∑ s ∈ range S, if (∑ k ∈ range n, if own k = s then 1 else 0) = 0 then 0 else f s) = 0) :
    f (own k) = 0 := by
  refine ite_eq_left_iff.1 (sum_eq_zero_iff.1 H _ (mem_range.2 hS)) fun h => ?_
  --> h : (∑ k_1 ∈ range n, if own k_1 = own k then 1 else 0) = 0  ⊢ False
  simpa using sum_eq_zero_iff.1 h k (mem_range.2 hk)

theorem small_of_step {r : ℕ} {δ : ℝ} {f g : Form} {P : Chance.Draw → Prop}
    (hP : (1 : ℝ) / 10 ^ 9 < Chance.law.real {d | P d}) (hδ : (4 * δ / 3) ^ r * 1000000000000000000 ≤ 1)
    (H : ∀ d, P d → (∑ t ∈ range r,
      if |f (Prob.gauss (Chance.part d t))| ≤ δ ∧ |g (Prob.gauss (Chance.part d t))| ≤ δ then 0 else 1) = 0)
    (m : ℕ) : Small m f ∧ Small m g :=
  small_of_failures (f := fun _ => f) (g := fun _ => g) hP hδ (fun d hd => sum_eq_zero fun _ _ => H d hd)
    Nat.one_pos m

theorem sound_segments {C : Chain} {op0 : ℕ → Map} {ops : ℕ → ℕ → Map} {entry0 B : ℕ → ℕ → ℕ → ℝ}
    {entries : ℕ → ℕ → ℕ → ℕ → ℝ} {low : ℕ} {r χ nL nQ own : ℕ → ℕ} {w1 w2 : ℕ → ℕ → ℝ} {φ δ : ℕ → ℝ}
    {E : ℝ} {P : Chance.Draw → Prop} (ok : C.OK) (hP : (1 : ℝ) / 10 ^ 9 < Chance.law.real {d | P d})
    (hδ : ∀ k, (4 * δ k / 3) ^ r k * 1000000000000000000 ≤ 1) (H : Checks C entry0 B low χ w1 w2 φ E)
    (h0 : Mats op0 entry0) (hM : ∀ s, Mats (ops s) (entries s))
    (hs : ∀ s m, Stored C.N own m → ops s m = op0 m)
    (hq : ∀ d, P d → ∀ k, k < 2 * C.N → segFailures (2 * C.N) r δ own (own k)
      (q1 C (ops (own k)) low χ nL w1) (q2 (ops (own k)) low χ nQ w2) d = 0) :
    if low = 1 then E ≤ E0 (C.N + 1) C.h else E0 (C.N + 1) C.h ≤ E := by
  refine sound (op := fun m => ops (own (m / 4)) m) (B := B) (χ := χ) (nL := nL) (nQ := nQ) (w1 := w1)
    (w2 := w2) (φ := φ) (entry := fun m => if Stored C.N own m then entry0 m else entries (own (m / 4)) m)
    ok ⟨fun m => (hM _).lin m, fun m => ?_⟩ ?_ fun k hk => small_of_step hP (hδ k) fun d hd => ?_
  --> m : ℕ
  --> ⊢ ∀ (n : ℕ) (x : ℕ → ℝ) (i : ℕ), ops (own (m / 4)) m (cut n x) i = ∑ j ∈ range n, (if Stored C.N own m then entry0 m else entries (own (m / 4)) m) i j * x j
  · split_ifs with h
    --> h : Stored C.N own m
    --> ⊢ ∀ (n : ℕ) (x : ℕ → ℝ) (i : ℕ), ops (own (m / 4)) m (cut n x) i = ∑ x_1 ∈ range n, entry0 m i x_1 * x x_1
    exacts [hs _ m h ▸ h0.eq m, (hM _).eq m]
  --> ⊢ Checks C (fun m => if Stored C.N own m then entry0 m else entries (own (m / 4)) m) B low χ w1 w2 φ E
  · simpa only [Checks, Stored, true_or, or_true, if_true] using H
  --> k : ℕ;  hk : k < 2 * C.N;  d : Chance.Draw;  hd : P d
  --> ⊢ (∑ t ∈ range (r k), if |q1 C (fun m => ops (own (m / 4)) m) low χ nL w1 k (Prob.gauss (Chance.part d t))| ≤ δ k ∧ |q2 (fun m => ops (own (m / 4)) m) low χ nQ w2 k (Prob.gauss (Chance.part d t))| ≤ δ k then 0 else 1) = 0
  have e1 : ops (own (k + 1)) (4 * (k + 1)) = ops (own k) (4 * (k + 1)) := by
    by_cases h : own k = own (k + 1)
    --> h : own k = own (k + 1)
    · rw [h]
    --> h : ¬own k = own (k + 1)
    · have : Stored C.N own (4 * (k + 1)) := by simp [Stored, h]
      rw [hs _ _ this, hs _ _ this]
  have e2 : 4 * k / 4 = k ∧ (4 * k + 1) / 4 = k ∧ (4 * k + 2) / 4 = k ∧ (4 * k + 3) / 4 = k ∧
    4 * (k + 1) / 4 = k + 1 := by omega
  simp only [q1, q2, e2, e1]
  exact (if_pos rfl).symm.trans (sum_eq_zero_iff.1 (hq d hd k hk) k (mem_range.2 hk))

open Lean Meta in
/-- For `fun s d => let ..; let name := v; ..`, where `v` doesn't depend on `d`, the term `fun s => v`. -/
def innerDefinition (outer name : Name) : MetaM Expr := do
  lambdaLetTelescope (← getConstInfo outer).value! fun xs _ => do
    let declaration ← getLocalDeclFromUserName name
    mkLambdaFVars (xs.eraseIdx! 1) (declaration.value true) (generalizeNondepLet := false)

end AIM.NRG

end

section



/-! Replaces Glue.lean for a program made by gen/par/par.py. No `vm_` or `ck_` name is unfolded. -/

namespace AIM.NRG

open Numerics

noncomputable abbrev theChain : Chain :=
  ⟨vm_N, nrg_c, nrg_s, vm_alpha, vm_beta, vm_gamma, vm_K, vm_e0, vm_eN, nrg_T⟩

noncomputable def segmentVal : ℕ → ℕ → ℕ → ℝ := by_elab innerDefinition ``nrg_segment `vm_val

theorem segment_eq (s : ℕ) (d : Chance.Draw) : nrg_segment s d = segFailures (2 * vm_N) nrg_r nrg_delta nrg_owner s
    (q1 theChain (spmv (segmentVal s) vm_ptr vm_len vm_cptr vm_col) vm_lower vm_chi vm_nL vm_w1)
    (q2 (spmv (segmentVal s) vm_ptr vm_len vm_cptr vm_col) vm_lower vm_chi vm_nQ vm_w2) d := rfl

theorem segmentVal_stored (s m : ℕ) (h : Stored vm_N nrg_owner m) : segmentVal s m = ck_val m :=
  funext fun _ => if_pos h

/-- `H` is the fragment's first assertion, and `hP` is the last conjunct of `Facts`. -/
theorem nrg_sound
    (H : (4 * vm_delta / 3) ^ vm_r * 1000000000000000000 ≤ 1 ∧
      Checks theChain nrg_entry vm_B vm_lower vm_chi vm_w1 vm_w2 vm_phi vm_E)
    (hP : (1 : ℝ) / 10 ^ 9 < Chance.law.real {d | Passes d}) :
    IsSym (vm_N + 1) nrg_h ∧ (vm_lower = 1 → vm_E ≤ E0 (vm_N + 1) nrg_h) ∧
      (vm_lower = 0 → E0 (vm_N + 1) nrg_h ≤ vm_E) := by
  have ok : theChain.OK :=
    ⟨fun k => cos_sin (vm_tan k), fun r i j => nrg_T.eq_1 r i j, fun r hr => ⟨_, H.2.2.1 r hr⟩⟩
  have hδ (k : ℕ) : (4 * nrg_delta k / 3) ^ nrg_r k * 1000000000000000000 ≤ 1 := by
    by_cases h : nrg_owner k = nrg_owner (k + 1)
    --> h : nrg_owner k = nrg_owner (k + 1)
    · rw [show nrg_delta k = _ from if_pos h, show nrg_r k = _ from if_pos h]
      --> ⊢ (4 * vm_delta / 3) ^ vm_r * 1000000000000000000 ≤ 1
      exact H.1
    --> h : ¬nrg_owner k = nrg_owner (k + 1)
    · rw [show nrg_delta k = _ from if_neg h, show nrg_r k = _ from if_neg h]
      --> ⊢ (4 * 0.188 / 3) ^ 30 * 1000000000000000000 ≤ 1
      norm_num
  have := sound_segments (own := nrg_owner) (nL := vm_nL) (nQ := vm_nQ) ok hP hδ H.2
    (mats_spmv ck_val vm_ptr vm_len vm_cptr vm_col)
    (fun s => mats_spmv (segmentVal s) vm_ptr vm_len vm_cptr vm_col)
    (fun s m h => by unfold spmv; /-> s m : ℕ;  h : Stored theChain.N nrg_owner m  ⊢ (fun x i => ∑ t ∈ Finset.range (vm_len m i), segmentVal s m (vm_ptr m i + t) * x (vm_col (vm_cptr m i + t))) = fun x i => ∑ t ∈ Finset.range (vm_len m i), ck_val m (vm_ptr m i + t) * x (vm_col (vm_cptr m i + t)) -/ rw [segmentVal_stored s m h])
    fun d hd k hk => (segment_eq _ d).symm.trans
      (segment_zero (own := nrg_owner) (S := 16) (f := (nrg_segment · d)) hk (Nat.mod_lt _ (by decide)) hd.1)
  --> this : if vm_lower = 1 then vm_E ≤ E0 (theChain.N + 1) theChain.h else E0 (theChain.N + 1) theChain.h ≤ vm_E
  exact ⟨fun i _ j _ => ok.h_symm i j, fun h => (if_pos h).mp this, fun h => (if_neg (by omega)).mp this⟩

end AIM.NRG

end

open AIM AIM.Model Numerics in
theorem main : Facts → Lower (-0.229220013748637698439946) := by
  rintro ⟨hstar, hnrg, hlink, ⟨hside, hbound⟩, hdraw, -⟩
  --> hstar : ∀ once < 8, 0 < once ∨ (∀ i < m0_m, 0 < m0_x i ∧ m0_x i ≠ 2 ∧ ∀ l < i, m0_x l < m0_x i) ∧ 0 < m0_m ∧ (∀ k < m0_m, 0 < m0_a k) ∧ (psd m0_m fun i l => ∑ k ∈ Finset.range m0_m, m0_Z i k * m0_Z l k - m0_G2 i l - if i = l then m0_delta else 0) ∧ (psd m0_m fun i l => ∑ k ∈ Finset.range m0_m, m0_Z i k / m0_a k * m0_Z l k - m0_G1 i l - if i = l then m0_delta else 0) ∧ m0_x 0 * m0_S (m0_x 0) < m0_eta ^ 2
  --> hside : vm_lower = 1;  hbound : -0.229220013748637698439946 ≤ vm_E + m0_c - lk_c
  --> hdraw : 1 / 10 ^ 9 < Chance.law.real {d | Passes d}
  replace hstar := (hstar 0 (by decide)).resolve_left (lt_irrefl 0)
  --> hstar : (∀ i < m0_m, 0 < m0_x i ∧ m0_x i ≠ 2 ∧ ∀ l < i, m0_x l < m0_x i) ∧ 0 < m0_m ∧ (∀ k < m0_m, 0 < m0_a k) ∧ (psd m0_m fun i l => ∑ k ∈ Finset.range m0_m, m0_Z i k * m0_Z l k - m0_G2 i l - if i = l then m0_delta else 0) ∧ (psd m0_m fun i l => ∑ k ∈ Finset.range m0_m, m0_Z i k / m0_a k * m0_Z l k - m0_G1 i l - if i = l then m0_delta else 0) ∧ m0_x 0 * m0_S (m0_x 0) < m0_eta ^ 2
  obtain ⟨hn, hm, hY, hZ, hB, hC⟩ := (hlink 0 (by decide)).resolve_left (lt_irrefl 0)
  --> hn : 0 < m0_n;  hm : 0 < lk_n
  --> hY : lk_a < lk_n - 1 ∧ psd (lk_n - 1) fun i j => lk_Y i j + lk_Y i lk_a + lk_Y lk_a j + lk_Y lk_a lk_a
  --> hZ : lk_a < lk_n - 1 ∧ psd (lk_n - 1) fun i j => lk_Z i j + lk_Z i lk_a + lk_Z lk_a j + lk_Z lk_a lk_a
  --> hB : lk_aB < m0_n ∧ psd m0_n fun i j => lk_B i j + lk_B i lk_aB + lk_B lk_aB j + lk_B lk_aB lk_aB
  --> hC : lk_aC < m0_n ∧ psd m0_n fun i j => lk_C i j + lk_C i lk_aC + lk_C lk_aC j + lk_C lk_aC lk_aC
  obtain ⟨hsym, hE, -⟩ := NRG.nrg_sound hnrg hdraw
  --> hsym : IsSym (vm_N + 1) nrg_h;  hE : vm_lower = 1 → vm_E ≤ E0 (vm_N + 1) nrg_h
  have h0 : E0 m0_n m0_h + m0_c ≤ value :=
    star_lower m0_m m0_x m0_a m0_Z m0_delta m0_eta (by norm_num [m0_delta]) (by norm_num [m0_eta]) hstar
  have h1 : E0 (vm_N + 1) nrg_h ≤ E0 m0_n m0_h + lk_c :=
    Cmp.le (h := m0_h) lk_K lk_Yt lk_Bt (starH_isSym m0_n m0_m m0_a m0_b) hsym
      ⟨hn, hm, psd_of_mixed lk_Y lk_a hY, psd_of_mixed lk_Z lk_a hZ, psd_of_mixed lk_B lk_aB hB,
        psd_of_mixed lk_C lk_aC hC⟩
  unfold _root_.Lower
  --> ⊢ -0.229220013748637698439946 ≤ value
  linarith only [h0, h1, hE hside, hbound]
```

## Numerical facts for the upper bound

The proof assumes some finite numerical facts, as the proposition `Facts`, with their definitions in the namespace `Numerics`. They were checked in ball arithmetic by a generated program, which isn't shown.

Some assertions are random. `Passes d` says that those hold for a draw `d` of independent uniform numbers, whose law is `Chance.law`. Of them, `Facts` says only that they hold with probability above 10⁻⁹.

## Proof for the upper bound

What is the same as in the lower bound's proof, or nearly so, is left out.

```lean
-- Left out here: 530 repetitive declarations (PSD, IsSym, jw, …, theChain).
section
namespace AIM.NRG
open Numerics

theorem failures_eq (d : Chance.Draw) : nrg_failures d = failures (2 * vm_N) vm_r vm_delta
    (q1 theChain (spmv vm_val vm_ptr vm_len vm_cptr vm_col) vm_lower vm_chi vm_nL vm_w1)
    (q2 (spmv vm_val vm_ptr vm_len vm_cptr vm_col) vm_lower vm_chi vm_nQ vm_w2) d := rfl

/-- `H` is the fragment's first assertion, and `hP` is the last conjunct of `Facts`. -/
theorem nrg_sound
    (H : (4 * vm_delta / 3) ^ vm_r * 1000000000000000000 ≤ 1 ∧
      Checks theChain nrg_entry vm_B vm_lower vm_chi vm_w1 vm_w2 vm_phi vm_E)
    (hP : (1 : ℝ) / 10 ^ 9 < Chance.law.real {d | Passes d}) :
    IsSym (vm_N + 1) nrg_h ∧ (vm_lower = 1 → vm_E ≤ E0 (vm_N + 1) nrg_h) ∧
      (vm_lower = 0 → E0 (vm_N + 1) nrg_h ≤ vm_E) := by
  have ok : theChain.OK :=
    ⟨fun k => cos_sin (vm_tan k), fun r i j => nrg_T.eq_1 r i j, fun r hr => ⟨_, H.2.2.1 r hr⟩⟩
  have := sound ok (mats_spmv vm_val vm_ptr vm_len vm_cptr vm_col) H.2 fun k hk =>
    small_of_failures hP H.1 (fun d hd => (failures_eq d).symm.trans hd.1) hk
  --> this : if vm_lower = 1 then vm_E ≤ E0 (theChain.N + 1) theChain.h else E0 (theChain.N + 1) theChain.h ≤ vm_E
  exact ⟨fun i _ j _ => ok.h_symm i j, fun h => (if_pos h).mp this, fun h => (if_neg (by omega)).mp this⟩

end AIM.NRG

end

open AIM AIM.Model Numerics in
theorem main : Facts → Upper (-0.229220013748637697643714) := by
  rintro ⟨hstar, hnrg, hlink, ⟨hside, hbound⟩, hdraw, -⟩
  --> hstar : ∀ once < 8, 0 < once ∨ (∀ i < m0_m, 0 < m0_x i ∧ m0_x i ≠ 2 ∧ ∀ l < i, m0_x l < m0_x i) ∧ (psd m0_m fun i l => ∑ k ∈ Finset.range m0_m, m0_Z i k * m0_Z l k - m0_G0 i l - if i = l then m0_delta else 0) ∧ psd m0_m fun i l => ∑ k ∈ Finset.range m0_m, m0_Z i k * m0_a k * m0_Z l k - m0_G1 i l - m0_r i * m0_r l / m0_eta - if i = l then m0_delta else 0
  --> hside : vm_lower = 0;  hbound : vm_E + m0_c + lk_c ≤ -0.229220013748637697643714
  --> hdraw : 1 / 10 ^ 9 < Chance.law.real {d | Passes d}
  replace hstar := (hstar 0 (by decide)).resolve_left (lt_irrefl 0)
  --> hstar : (∀ i < m0_m, 0 < m0_x i ∧ m0_x i ≠ 2 ∧ ∀ l < i, m0_x l < m0_x i) ∧ (psd m0_m fun i l => ∑ k ∈ Finset.range m0_m, m0_Z i k * m0_Z l k - m0_G0 i l - if i = l then m0_delta else 0) ∧ psd m0_m fun i l => ∑ k ∈ Finset.range m0_m, m0_Z i k * m0_a k * m0_Z l k - m0_G1 i l - m0_r i * m0_r l / m0_eta - if i = l then m0_delta else 0
  obtain ⟨hn, hm, hY, hZ, hB, hC⟩ := (hlink 0 (by decide)).resolve_left (lt_irrefl 0)
  --> hn : 0 < lk_n;  hm : 0 < m0_n
  --> hY : lk_a < m0_n - 1 ∧ psd (m0_n - 1) fun i j => lk_Y i j + lk_Y i lk_a + lk_Y lk_a j + lk_Y lk_a lk_a
  --> hZ : lk_a < m0_n - 1 ∧ psd (m0_n - 1) fun i j => lk_Z i j + lk_Z i lk_a + lk_Z lk_a j + lk_Z lk_a lk_a
  --> hB : lk_aB < lk_n ∧ psd lk_n fun i j => lk_B i j + lk_B i lk_aB + lk_B lk_aB j + lk_B lk_aB lk_aB
  --> hC : lk_aC < lk_n ∧ psd lk_n fun i j => lk_C i j + lk_C i lk_aC + lk_C lk_aC j + lk_C lk_aC lk_aC
  obtain ⟨hsym, -, hE⟩ := NRG.nrg_sound hnrg hdraw
  --> hsym : IsSym (vm_N + 1) nrg_h;  hE : vm_lower = 0 → E0 (vm_N + 1) nrg_h ≤ vm_E
  have h0 : value ≤ E0 m0_n m0_h + m0_c :=
    star_upper m0_m m0_x m0_a m0_b m0_Z m0_delta m0_eta (by norm_num [m0_delta]) (by norm_num [m0_eta]) hstar
  have h1 : E0 m0_n m0_h ≤ E0 (vm_N + 1) nrg_h + lk_c :=
    Cmp.le (g := m0_h) lk_K lk_Yt lk_Bt hsym (starH_isSym m0_n m0_m m0_a m0_b)
      ⟨hn, hm, psd_of_mixed lk_Y lk_a hY, psd_of_mixed lk_Z lk_a hZ, psd_of_mixed lk_B lk_aB hB,
        psd_of_mixed lk_C lk_aC hC⟩
  unfold _root_.Upper
  --> ⊢ value ≤ -0.229220013748637697643714
  linarith only [h0, h1, hE hside, hbound]
```
